# Two electrons on a sphere: bounds proved in Lean

## Problem

I want a rigorous lower bound on the ground-state energy of spherium: two electrons that move on the surface of a sphere, here with a radius of 5 bohr, and repel each other through its inside. In atomic units, H = -(Δ₁ + Δ₂)/2 + 1/r₁₂, where Δ is the sphere's Laplacian and r₁₂ is the length of the chord between them. Its density is uniform, like that of the electron gas, which makes it a test for density functionals. The known value, from my own variational calculation, is 0.139470826238 hartree.

For this problem, please give a proof that a person could check by hand, with no large matrices, and the tightest bound that such a proof can give.

## Result

The exact value is 0.139470826238448911809619160569392445361892493588935786451688699218093122983467… The proved lower and upper bounds agree to 699999 decimal places. The bounds differ by 7.2e-700000 of the upper one. The known value quoted above is only approximate. The proof may go beyond the method asked for, which alone could give a much weaker bound.

## The claim in Lean 4

```lean
import Mathlib

open MeasureTheory

abbrev Space := EuclideanSpace ℝ (Fin 3)

/-- The radius of the sphere. -/
noncomputable def radius : ℝ := 5

/-- The integral of `f` over the directions of `N` electrons, each of which is a unit vector. -/
noncomputable def overSphere {N : ℕ} (f : (Fin N → Space) → ℝ) : ℝ :=
  ∫ n : Fin N → Metric.sphere (0 : Space) 1, f (fun i => n i)
    ∂Measure.pi fun _ => (volume : Measure Space).toSphere

/-- The Coulomb energy of electrons in the directions `n`. -/
noncomputable def potential {N : ℕ} (n : Fin N → Space) : ℝ :=
  ∑ i, ∑ j ∈ Finset.Iio i, 1 / (radius * ‖n i - n j‖)

/-- The density of the kinetic energy, in which only the derivatives along the sphere count. -/
noncomputable def kinetic {N : ℕ} (ψ : (Fin N → Space) → ℝ) (n : Fin N → Space) : ℝ :=
  ∑ i, ∑ k,
    fderiv ℝ ψ n (Pi.single i (EuclideanSpace.single k 1 - n i k • n i)) ^ 2 / (2 * radius ^ 2)

/-- Every state of `N` electrons, of which the first `up` have spin up, has energy at least `E`. -/
def EnergyAtLeast (N up : ℕ) (E : ℝ) : Prop :=
  ∀ ψ : (Fin N → Space) → ℝ, ContDiff ℝ (⊤ : ℕ∞) ψ →
    (∀ i j : Fin N, i ≠ j → (i.val < up ↔ j.val < up) → ∀ n, ψ (n ∘ Equiv.swap i j) = -ψ n) →
    E * overSphere (fun n => ψ n ^ 2) ≤ overSphere fun n => kinetic ψ n + potential n * ψ n ^ 2

def Claim (bound : ℝ) : Prop :=
  EnergyAtLeast 2 1 bound
```

## Numerical facts

These assertions were checked in ball arithmetic. The proof assumes them, as the proposition `Facts` about exact real numbers, with their definitions in the namespace `Numerics`. A body of `...` stands for an array in the certificate.

```python
# This file checks one fact: at the trial energy E = l / 4R^2, the continued fraction
#     e(j) = b(j) - a(j + 1)^2 / e(j + 1)
# has positive denominators, and |e(0)| < 4R tol. All else is long arithmetic in base beta.
bits = 16384

num = real(20)  # 4R = num / den
den = real(1)
digits = 700001
tol = 1 / real(10) ** digits
head = 28  # From this level on, the tail estimate bounds e(j) from below.
m = 137  # The fraction is evaluated in K runs of m levels.
K = 3338
n = 287  # A long number has at most n limbs d(i), and stands for the sum of d(i) / beta^i.
beta = real(2) ** 8180
eps = 1 / beta
g = real(2) ** 16
shrink = eps / g

# After k runs, a number has length(k) limbs, of which the first skip(k) are zero.
def length(k: Nat) -> Nat: ...
def skip(k: Nat) -> Nat: ...

# Left out here: 300 repetitive lines, which define X.

x = sum(X(i) * eps ** i for i in range(n + 10)) / (g * eps)
l = x / den

# ---- The fraction, and a rough lower bound on each level.

def a(j: Nat) -> Real:
    return j * (real(j) ** 2 - 1 - l)

def b(j: Nat) -> Real:
    return (2 * real(j) + 1) * (3 * real(j) * (real(j) + 1) + num / den - l)

def low(j: Nat) -> Real:
    return b(j) - a(j + 1) ** 2 / low(j + 1) if j < head else 5.828 * a(j) + num / den

assert 0 <= l and 1 + l <= real(head) ** 2
assert all(0 < low(j + 1) for j in range(head))

# ---- Rounding to a whole number, by bisection. The proof uses only that |frac(y)| <= 1.

def whole(y: Real, k: Nat, step: Nat) -> Nat:
    return k if step == 0 else whole(y, k if y < k + step else k + step, step // 2)

word = real(2) ** 64
lift = 4 * beta + 1 / 2
lower = 1 / word ** 127

def peel(y: Real, words: Nat) -> Real:
    z = y - whole(y, 0, 9223372036854775808)
    return z - 0.5 if words == 0 else peel(z * word, words - 1)

def clamp(y: Real) -> Real:
    return y if abs(y) <= 1 else 0

def frac(y: Real) -> Real:
    return clamp(y if abs(y) < 0.5 else peel((y + lift) * lower, 127))

# ---- Long multiplication. W(j, i, 1) is limb i of g x^j / beta, and W(j, i, 0) is that before rounding.

# A sum of i + 1 terms is cut into 4 parts(i) pieces, so that only the long ones run on all cores.
def parts(i: Nat) -> Nat:
    return i // 28 + 1 if i < 140 else 8

def cut(i: Nat, h: Nat) -> Nat:
    return (i + 1) * h // (4 * parts(i))

@table(m + 2, n + 10, 2)
def W(j: Nat, i: Nat, f: Nat) -> Real:
    def term(r: Nat) -> Real:
        return 0 if j < 2 else W(j // 2, r + 1, 1) * W(j - j // 2, i - r + 1, 1)
    return (
        (g if i == 1 else 0) if j == 0
        else X(i) if j == 1
        else 0 if n + 9 <= i
        else sum(term(cut(i, 4 * h + p) + r) for h in range(parts(i)) for p in range(4)
                 for r in range(cut(i, 4 * h + p + 1) - cut(i, 4 * h + p))) * shrink
            + (0 if i == 0 else beta * (W(j, i - 1, 0) - W(j, i - 1, 1))) if f == 0
        else W(j, i, 0) - frac(W(j, i, 0)))

assert m < 256 and 96 * (real(n) + 10) <= g and all(abs(X(i)) <= beta for i in range(n + 10))
assert all(W(j, 0, 1) == 0 for j in range(m + 2))

# ---- One run. With den e(s + m - j) = y(j + 1) / y(j), the fraction is a linear recurrence for y.
# poly(j, c, p, q) is the coefficient of s^p x^q y(c) in y(j), and factor expands den b and -(den a)^2.

@table(m + 1, 2, 7, 3)
def factor(h: Nat, d: Nat, p: Nat, q: Nat) -> Real:
    def w(t: Nat) -> Real:
        return choose(t, p) * real(h) ** (t - p)
    return (
        (den * (6 * w(3) - 9 * w(2) + 3 * w(1)) + num * (2 * w(1) - w(0)) if q == 0 else w(0) - 2 * w(1)) if d == 0
        else den ** 2 * (2 * w(4) - w(6) - w(2)) if q == 0
        else 2 * den * (w(4) - w(2)) if q == 1
        else -w(2))

@table(m + 2, 2, 3 * m + 4, m + 2)
def poly(j: Nat, c: Nat, p: Nat, q: Nat) -> Real:
    return (
        0 if 3 * j < p + 2 * q or j < q
        else (1 if j == c and p == 0 and q == 0 else 0) if j < 2
        else sum(factor(m + 2 - j, d, r, s) * poly(j - 1 - d, c, p - r, q - s) if r <= p and s <= q else 0
                 for d in range(2) for s in range(d + 2) for r in range(3 * d + 4 - 2 * s)))

assert all(sum(abs(poly(m + o, c, p, q)) * real(K * m) ** p for p in range(3 * m + 4) for q in range(m + 2)) <= beta
           for o in range(2) for c in range(2))

# Put in x, and then the level s at which run k ends. A(k, o, c, i) is limb i of the factor of y(c) in y(m + o).
@table(2, 2, n, 3 * m + 4)
def at_x(o: Nat, c: Nat, i: Nat, p: Nat) -> Real:
    return sum(poly(m + o, c, p, q) * W(q, i + 1, 1) for q in range(m + 2))

def horner(o: Nat, c: Nat, i: Nat, s: Real, p: Nat) -> Real:
    return 0 if p == 0 else at_x(o, c, i, 3 * m + 4 - p) + s * horner(o, c, i, s, p - 1)

@table(2, 2, n, K + 1)
def raw(o: Nat, c: Nat, i: Nat, k: Nat) -> Real:
    return horner(o, c, i, (K - k) * m, 3 * m + 4) * eps if i < length(k) else 0

@table(K + 1, 2, 2, n)
def rest(k: Nat, o: Nat, c: Nat, i: Nat) -> Real:
    return frac(raw(o, c, i, k))

@table(K + 1, 2, 2, n)
def A(k: Nat, o: Nat, c: Nat, i: Nat) -> Real:
    return raw(o, c, i, k) - rest(k, o, c, i) + (0 if i == 0 else beta * rest(k, o, c, i - 1))

# ---- All the runs. Y(k, o, i, 2) is limb i of y(o) after k runs, and Y(k, o, i, 1) is that before rounding.
# It uses A0 y0 + A1 y1 = (A0 + y1) (A1 + y0) - (A0 A1 + y0 y1), and Y(k, o, i, 0) is the last bracket.

@table(K + 1, 2, n + 3, 3)
def Y(k: Nat, o: Nat, i: Nat, f: Nat) -> Real:
    def term(r: Nat) -> Real:
        return 0 if k == 0 else (
            (A(k, o, 0, r) + Y(k - 1, 1, i - r + skip(k - 1), 2)) * (A(k, o, 1, r) + Y(k - 1, 0, i - r + skip(k - 1), 2)))
    return (
        (real(o) if i == 0 else 0) if k == 0
        else 0 if length(k) <= i
        else (0 if i == 0 else Y(k, o, i - 1, 0))
            + (A(k, o, 0, i) * A(k, o, 1, i) + Y(k - 1, 0, i + skip(k - 1), 2) * Y(k - 1, 1, i + skip(k - 1), 2)) if f == 0
        else (sum(term(cut(i, 4 * h + p) + r) for h in range(parts(i)) for p in range(4)
                  for r in range(cut(i, 4 * h + p + 1) - cut(i, 4 * h + p))) - Y(k, o, i, 0)) * shrink
            + (0 if i == 0 else beta * (Y(k, o, i - 1, 1) - Y(k, o, i - 1, 2))) if f == 1
        else Y(k, o, i, 1) - frac(Y(k, o, i, 1)))

assert all(length(k + 1) <= n and all(Y(k, o, i, 2) == 0 for o in range(2) for i in range(skip(k))) for k in range(K))

# ---- error(k) bounds |y(1) - den e y(0)| after k runs.

@table(K)
def gain(k: Nat) -> Real:
    s = (K - (k + 1)) * m
    return prod(den * a(s + m - j) ** 2 / low(s + m - j) for j in range(m))

@table(K + 1)
def error(k: Nat) -> Real:
    return 1 if k == 0 else (
        eps ** 2 * beta ** skip(k - 1) * gain(k - 1) * error(k - 1)
        + 2 * beta * eps ** length(k) * (1 + den * max(abs(low((K - k) * m)), abs(b((K - k) * m)))))

def y(k: Nat, o: Nat) -> Real:
    return sum(Y(k, o, i, 2) * eps ** i for i in range(length(k)))

assert 0 < length(0) and 0 < y(K, 0)
assert show((abs(y(K, 1)) + error(K)) / (den * y(K, 0))) < show(num / den * tol)
```

The certificate's arrays, by value or by size: length: 3339; skip: 3339.

The calls to `show` printed:

```text
[2.000000000000000000000000e-700000 +/- 3e-700029]
[1.371929197349530402368389e-700007 +/- 3.35e-700032]
```

## Proof

Comments that start with `-->` or `/->` are Lean's own output: what is new in the first goal and its hypotheses before the next tactic, apart from very long entries. In them, … is a subterm that hasn't changed since that goal or hypothesis was last shown.

```lean
/-! # Spherium by one continued fraction

For a trial energy `E`, let `l = 4R²E`, `aₙ = n (n² - 1 - l)`, `bₙ = (2n + 1) (3n (n + 1) + 4R - l)`
and `eₙ = bₙ - aₙ₊₁² / eₙ₊₁`. If `e₁, e₂, …` are positive and `|e₀| < 4Rε`, then the ground-state
energy lies between `E / (1 + ε)` and `E / (1 - ε)`.

Parts 1 and 2 prove this (`both_bounds`). `by_hand` applies it with a short table of decimals.
Part 3 is only long arithmetic, with which `main` applies it to more digits. -/

/-! ## Part 1. From two spheres to one variable

`t = r₁₂ / 2R` lies in `[0, 1]`, and `p = t (1 - t²)`. On functions of `t`,
`4R² t H f = -(p f')' + 2R f`. This part proves that a positive supersolution gives a lower bound
for *every* state (`barta`), and that any polynomial gives an upper bound (`ritz`). -/

noncomputable section
namespace Spherium
open Set Filter Topology Polynomial
open scoped RealInnerProductSpace

abbrev Pair := Fin 2 → Metric.sphere (0 : Space) 1
abbrev area : Measure Pair := Measure.pi fun _ => (volume : Measure Space).toSphere
def pt (n : Pair) : Fin 2 → Space := fun i => n i
@[fun_prop] lemma continuous_pt : Continuous pt := by unfold pt; /-> ⊢ Continuous fun n i => ↑(n i) -/ fun_prop
@[simp] lemma norm_pt (n : Pair) (i) : ‖pt n i‖ = 1 := by simp [pt]

lemma integrable_of_continuous {g : Pair → ℝ} (h : Continuous g) : Integrable g area :=
  h.integrable_of_hasCompactSupport (.of_compactSpace g)

/-- Isometries preserve area. -/
lemma integral_isometry (e : Fin 2 → Space ≃ₗᵢ[ℝ] Space) {G : (Fin 2 → Space) → ℝ}
    (hG : Continuous fun n => G (pt n)) :
    ∫ n, G (fun i => e i (pt n i)) ∂area = ∫ n, G (pt n) ∂area := by
  let f (i) (x : Metric.sphere (0 : Space) 1) : Metric.sphere (0 : Space) 1 := ⟨e i x, by simp⟩
  have hf (i) : MeasurePreserving (f i) (volume : Measure Space).toSphere
      (volume : Measure Space).toSphere := by
    have hm : Measurable (f i) := Continuous.measurable (by fun_prop)
    refine ⟨hm, Measure.ext fun s hs => ?_⟩
    --> s : Set ↑(Metric.sphere 0 1);  hs : MeasurableSet s
    --> ⊢ (Measure.map (f i) volume.toSphere) s = volume.toSphere s
    rw [Measure.map_apply hm hs, Measure.toSphere_apply' _ hs, Measure.toSphere_apply' _ (hm hs)]
    --> ⊢ ↑(Module.finrank ℝ Space) * volume (Ioo 0 1 • Subtype.val '' f i ⁻¹' s) = ↑(Module.finrank ℝ Space) * volume (Ioo 0 1 • Subtype.val '' s)
    congr 1
    --> ⊢ volume (Ioo 0 1 • Subtype.val '' f i ⁻¹' s) = volume (Ioo 0 1 • Subtype.val '' s)
    refine Eq.trans ?_ ((e i).measurePreserving.measure_preimage_emb
      (e i).toHomeomorph.measurableEmbedding _)
    --> ⊢ volume (Ioo 0 1 • Subtype.val '' f i ⁻¹' s) = volume (⇑(e i) ⁻¹' (Ioo 0 1 • Subtype.val '' s))
    congr 1; ext x; constructor
    --> x : Space  ⊢ x ∈ Ioo 0 1 • Subtype.val '' f i ⁻¹' s → x ∈ ⇑(e i) ⁻¹' (Ioo 0 1 • Subtype.val '' s)
    · rintro ⟨r, hr, _, ⟨y, hy, rfl⟩, rfl⟩
      --> r : ℝ;  hr : r ∈ Ioo 0 1;  y : ↑(Metric.sphere 0 1);  hy : y ∈ f i ⁻¹' s
      --> ⊢ (fun x1 x2 => x1 • x2) r ↑y ∈ ⇑(e i) ⁻¹' (Ioo 0 1 • Subtype.val '' s)
      exact ⟨r, hr, _, ⟨_, hy, rfl⟩, by simp [f]⟩
    --> x : Space  ⊢ x ∈ ⇑(e i) ⁻¹' (Ioo 0 1 • Subtype.val '' s) → x ∈ Ioo 0 1 • Subtype.val '' f i ⁻¹' s
    · rintro ⟨r, hr, _, ⟨y, hy, rfl⟩, h⟩
      --> r : ℝ;  hr : r ∈ Ioo 0 1;  y : ↑(Metric.sphere 0 1);  hy : y ∈ s
      --> h : (fun x1 x2 => x1 • x2) r ↑y = (e i) x
      exact ⟨r, hr, _, ⟨⟨(e i).symm y, by simp⟩, by simpa [f] using hy, rfl⟩,
        (e i).injective (by simpa using h)⟩
  have h : MeasurePreserving _ area area := measurePreserving_pi _ _ hf
  --> h : MeasurePreserving (fun a i => f i (a i)) area area
  conv_rhs => rw [← h.map_eq, integral_map h.aemeasurable hG.aestronglyMeasurable]
  --> ⊢ ∫ (n : Pair), G fun i => (e i) (pt n i) ∂area = ∫ (x : Pair), G (pt fun i => f i (x i)) ∂area
  rfl

/-- The cross product with the `k`-th axis. -/
def cross (k : Fin 3) : Space →L[ℝ] Space :=
  (EuclideanSpace.proj (k + 1) : Space →L[ℝ] ℝ).smulRight (EuclideanSpace.single (k + 2) 1) -
    (EuclideanSpace.proj (k + 2) : Space →L[ℝ] ℝ).smulRight (EuclideanSpace.single (k + 1) 1)

lemma inner_eq (x y : Space) : ⟪x, y⟫ = x 0 * y 0 + x 1 * y 1 + x 2 * y 2 := by
  simp [PiLp.inner_apply, Fin.sum_univ_three, mul_comm]

lemma exists_rotation (k : Fin 3) (θ : ℝ) : ∃ e : Space ≃ₗᵢ[ℝ] Space,
    ∀ x, e x = x + θ.sin • cross k x + (1 - θ.cos) • cross k (cross k x) := by
  let A : Space →L[ℝ] Space := .id ℝ _ + θ.sin • cross k + (1 - θ.cos) • (cross k).comp (cross k)
  refine ⟨(A.toLinearMap.isometryOfInner fun x y => ?_).toLinearIsometryEquiv rfl, fun _ => rfl⟩
  --> x y : Space  ⊢ ⟪↑A x, ↑A y⟫ = ⟪x, y⟫
  have := θ.sin_sq_add_cos_sq
  --> this : Real.sin θ ^ 2 + Real.cos θ ^ 2 = 1
  rw [inner_eq, inner_eq]
  --> ⊢ (↑A x).ofLp 0 * (↑A y).ofLp 0 + (↑A x).ofLp 1 * (↑A y).ofLp 1 + (↑A x).ofLp 2 * (↑A y).ofLp 2 = x.ofLp 0 * y.ofLp 0 + x.ofLp 1 * y.ofLp 1 + x.ofLp 2 * y.ofLp 2
  fin_cases k <;> simp [A, cross] <;> grind

/-- `G` is continuously differentiable near the two spheres. -/
def Smooth (G : (Fin 2 → Space) → ℝ) := ∀ n, ContDiffAt ℝ 1 G (pt n)

lemma Smooth.cont {G} (h : Smooth G) : Continuous fun n => G (pt n) :=
  continuous_iff_continuousAt.2 fun n => (h n).continuousAt.comp continuous_pt.continuousAt

lemma Smooth.cont' {G} (h : Smooth G) (i) {v : Pair → Space} (hv : Continuous v) :
    Continuous fun n => fderiv ℝ G (pt n) (Pi.single i (v n)) :=
  (continuous_iff_continuousAt.2 fun n => ((h n).continuousAt_fderiv one_ne_zero).comp
    continuous_pt.continuousAt).clm_apply ((continuous_single i).comp hv)

/-- The derivative along a rotation integrates to zero. -/
lemma integral_rotation {G} (hG : Smooth G) (i : Fin 2) (k : Fin 3) :
    ∫ n, fderiv ℝ G (pt n) (Pi.single i (cross k (pt n i))) ∂area = 0 := by
  choose e he using exists_rotation k
  --> e : ℝ → Space ≃ₗᵢ[ℝ] Space
  --> he : ∀ (θ : ℝ) (x : Space), (e θ) x = x + Real.sin θ • (cross k) x + (1 - Real.cos θ) • (cross k) ((cross k) x)
  let w : Fin 2 → ℝ := Pi.single i 1
  let r (θ : ℝ) (n : Pair) : Pair := fun j => ⟨e (θ * w j) (pt n j), by simp⟩
  let v (θ : ℝ) (n : Pair) (j) : Space := ((θ * w j).cos * w j) • cross k (pt n j) +
    ((θ * w j).sin * w j) • cross k (cross k (pt n j))
  have hr : Continuous fun q : ℝ × Pair => r q.1 q.2 :=
    continuous_pi fun j => .subtype_mk (by simp only [he]; unfold pt; fun_prop) _
  have hc : Continuous fun q : ℝ × Pair => fderiv ℝ G (pt (r q.1 q.2)) (v q.1 q.2) :=
    ((continuous_iff_continuousAt.2 fun n => ((hG n).continuousAt_fderiv one_ne_zero).comp
      continuous_pt.continuousAt).comp hr).clm_apply (by unfold v pt; /-> ⊢ Continuous fun q j => (Real.cos (q.1 * w j) * w j) • (cross k) ↑(q.2 j) + (Real.sin (q.1 * w j) * w j) • (cross k) ((cross k) ↑(q.2 j)) -/ fun_prop)
  have hF (θ) : Continuous fun n => G (pt (r θ n)) := hG.cont.comp (hr.comp (.prodMk_right θ))
  obtain ⟨B, hB⟩ := ((isCompact_closedBall (0 : ℝ) 1).prod
    isCompact_univ).exists_bound_of_continuousOn hc.continuousOn
  --> B : ℝ;  hB : ∀ x ∈ Metric.closedBall 0 1 ×ˢ univ, ‖(fderiv ℝ G (pt (r x.1 x.2))) (v x.1 x.2)‖ ≤ B
  have key := (hasDerivAt_integral_of_dominated_loc_of_deriv_le (μ := area)
    (F := fun θ n => G (pt (r θ n))) (F' := fun θ n => fderiv ℝ G (pt (r θ n)) (v θ n))
    (Metric.closedBall_mem_nhds 0 one_pos) (.of_forall fun θ => (hF θ).aestronglyMeasurable)
    (integrable_of_continuous (hF 0)) (hc.comp (.prodMk_right 0)).aestronglyMeasurable
    (.of_forall fun n θ hθ => hB (θ, n) ⟨hθ, trivial⟩) (integrable_const B)
    (.of_forall fun n θ _ => by
      --> n : Pair;  θ : ℝ;  x✝ : θ ∈ Metric.closedBall 0 1
      --> ⊢ HasDerivAt (fun x => G (pt (r x n))) ((fderiv ℝ G (pt (r θ n))) (v θ n)) θ
      refine ((hG _).differentiableAt one_ne_zero).hasFDerivAt.comp_hasDerivAt
        (f := fun θ => pt (r θ n)) θ (hasDerivAt_pi.2 fun j => ?_)
      --> j : Fin 2  ⊢ HasDerivAt (fun x => pt (r x n) j) (v θ n j) θ
      have h := hasDerivAt_mul_const (x := θ) (w j)
      --> h : HasDerivAt (fun x => x * w j) (w j) θ
      simpa [pt, r, he, v] using ((h.sin.smul_const (cross k (pt n j))).const_add (pt n j)).fun_add
        ((h.cos.const_sub 1).smul_const (cross k (cross k (pt n j)))))).2
  --> key : HasDerivAt (fun n => ∫ (a : Pair), G (pt (r n a)) ∂area) (∫ (a : Pair), (fderiv ℝ G (pt (r 0 a))) (v 0 a) ∂area) 0
  have h1 (θ) : ∫ n, G (pt (r θ n)) ∂area = ∫ n, G (pt n) ∂area := integral_isometry _ hG.cont
  have h2 (n) : r 0 n = n := by ext1 j; /-> j : Fin 2  ⊢ r 0 n j = n j -/ simp [r, he, pt]
  have h3 (n) : v 0 n = Pi.single i (cross k (pt n i)) := by
    ext1 j; /-> j : Fin 2  ⊢ v 0 n j = Pi.single i ((cross k) (pt n i)) j -/ by_cases h : j = i <;> simp [v, w, h]
  simp only [h1, h2, h3] at key
  --> key : HasDerivAt (fun n => ∫ (n : Pair), G (pt n) ∂area) (∫ (a : Pair), (fderiv ℝ G (pt a)) (Pi.single i ((cross k) (pt a i))) ∂area) 0
  exact key.unique (hasDerivAt_const _ _)

/-- Half of the chord on the unit sphere. -/
def t (n : Pair) : ℝ := ‖pt n 0 - pt n 1‖ / 2
@[fun_prop] lemma continuous_t : Continuous t := by unfold t pt; /-> ⊢ Continuous fun n => ‖↑(n 0) - ↑(n 1)‖ / 2 -/ fun_prop

lemma t_mem (n) : t n ∈ Icc 0 1 := by
  have := norm_sub_le (pt n 0) (pt n 1)
  --> this : ‖pt n 0 - pt n 1‖ ≤ ‖pt n 0‖ + ‖pt n 1‖
  simp only [norm_pt] at this
  --> this : ‖pt n 0 - pt n 1‖ ≤ 1 + 1
  exact ⟨by unfold t; positivity, by unfold t; /-> ⊢ ‖pt n 0 - pt n 1‖ / 2 ≤ 1 -/ linarith⟩

lemma inner_pt (n i) : ⟪pt n i, pt n (i + 1)⟫ = 1 - 2 * t n ^ 2 := by
  rw [t, div_pow, norm_sub_sq_real]
  --> ⊢ ⟪pt n i, pt n (i + 1)⟫ = 1 - 2 * ((‖pt n 0‖ ^ 2 - 2 * ⟪pt n 0, pt n 1⟫ + ‖pt n 1‖ ^ 2) / 2 ^ 2)
  fin_cases i <;> simp [real_inner_comm] <;> ring

/-- The derivative of `G` as electron `i` moves along the sphere towards the other one. -/
def toward (i : Fin 2) (G : (Fin 2 → Space) → ℝ) (n : Pair) : ℝ :=
  fderiv ℝ G (pt n) (Pi.single i (pt n (i + 1) - (1 - 2 * t n ^ 2) • pt n i))

lemma Smooth.toward {G} (h : Smooth G) (i) : Continuous (toward i G) :=
  h.cont' i (by unfold pt; /-> ⊢ Continuous fun n => ↑(n (i + 1)) - (1 - 2 * t n ^ 2) • ↑(n i) -/ fun_prop)

lemma apply_single_sum (A : (Fin 2 → Space) →L[ℝ] ℝ) (i) (c : Fin 3 → ℝ) (v : Fin 3 → Space) :
    A (Pi.single i (∑ k, c k • v k)) = ∑ k, c k * A (Pi.single i (v k)) := by
  simp only [Fin.sum_univ_three, Pi.single_add, Pi.single_smul, map_add, map_smul, smul_eq_mul]

/-- Integration by parts, for a smooth function. -/
lemma parts_smooth {G} (hG : Smooth G) (i) :
    ∫ n, (toward i G n - 2 * (1 - 2 * t n ^ 2) * G (pt n)) ∂area = 0 := by
  have hs (k) : Smooth fun x => G x * ⟪cross k (x i), x (i + 1)⟫ :=
    fun n => (hG n).mul (.inner ℝ (by fun_prop) (by fun_prop))
  refine Eq.trans ?_ (Finset.sum_eq_zero (s := .univ) fun k _ => integral_rotation (hs k) i k)
  --> ⊢ … = ∑ x, ∫ (n : Pair), (fderiv ℝ (fun x_1 => G x_1 * ⟪(cross x) (x_1 i), x_1 (i + 1)⟫) (pt n)) (Pi.single i ((cross x) (pt n i))) ∂area
  rw [← integral_finsetSum _ fun k _ =>
    integrable_of_continuous ((hs k).cont' i (by unfold pt; /-> k : Fin 3;  x✝ : k ∈ Finset.univ  ⊢ Continuous fun n => (cross k) ↑(n i) -/ fun_prop))]
  --> ⊢ … = ∫ (a : Pair), ∑ i_1, (fderiv ℝ (fun x => G x * ⟪(cross i_1) (x i), x (i + 1)⟫) (pt a)) (Pi.single i ((cross i_1) (pt a i))) ∂area
  congr 1; ext n
  --> n : Pair  ⊢ … = ∑ i_1, (fderiv ℝ … (pt n)) (Pi.single i ((cross i_1) (pt n i)))
  have hd (k) := (((hG n).differentiableAt one_ne_zero).hasFDerivAt.fun_mul
    (((cross k).hasFDerivAt.comp _ (hasFDerivAt_apply i (pt n))).inner ℝ
      (hasFDerivAt_apply (i + 1) (pt n)))).fderiv
  --> hd : ∀ (k : Fin 3), fderiv ℝ (fun i_1 => G i_1 * ⟪(⇑(cross k) ∘ fun f => f i) i_1, i_1 (i + 1)⟫) (pt n) = G (pt n) • fderivInnerCLM ℝ ((⇑(cross k) ∘ fun f => f i) (pt n), pt n (i + 1)) ∘SL (cross k ∘SL ContinuousLinearMap.proj i).prod (ContinuousLinearMap.proj (i + 1)) + ⟪(⇑(cross k) ∘ fun f => f i) (pt n), pt n (i + 1)⟫ • fderiv ℝ G (pt n)
  have h1 (x y : Space) : ⟪x, x⟫ • y - ⟪x, y⟫ • x = ∑ k, ⟪cross k x, y⟫ • cross k x := by
    simp only [inner_eq, Fin.sum_univ_three]; ext j; /-> j : Fin 3  ⊢ (long) -/ fin_cases j <;> simp [cross] <;> ring
  have h2 (x y : Space) : ∑ k, ⟪cross k (cross k x), y⟫ = -2 * ⟪x, y⟫ := by
    simp only [inner_eq, Fin.sum_univ_three]; simp [cross]; /-> ⊢ -(x.ofLp 1 * y.ofLp 1) + -(x.ofLp 2 * y.ofLp 2) + (-(x.ofLp 0 * y.ofLp 0) + -(x.ofLp 2 * y.ofLp 2)) + (-(x.ofLp 0 * y.ofLp 0) + -(x.ofLp 1 * y.ofLp 1)) = -(2 * (x.ofLp 0 * y.ofLp 0 + x.ofLp 1 * y.ofLp 1 + x.ofLp 2 * y.ofLp 2)) -/ ring
  specialize h1 (pt n i) (pt n (i + 1))
  --> h1 : ⟪pt n i, pt n i⟫ • pt n (i + 1) - ⟪pt n i, pt n (i + 1)⟫ • pt n i = ∑ k, ⟪(cross k) (pt n i), pt n (i + 1)⟫ • (cross k) (pt n i)
  rw [real_inner_self_eq_norm_sq, norm_pt, one_pow, one_smul, inner_pt] at h1
  --> h1 : pt n (i + 1) - (1 - 2 * t n ^ 2) • pt n i = ∑ k, ⟪(cross k) (pt n i), pt n (i + 1)⟫ • (cross k) (pt n i)
  simp only [Function.comp_def] at hd
  --> hd : ∀ (k : Fin 3), fderiv ℝ (fun i_1 => G i_1 * ⟪(cross k) (i_1 i), i_1 (i + 1)⟫) (pt n) = G (pt n) • fderivInnerCLM ℝ ((cross k) (pt n i), pt n (i + 1)) ∘SL … + ⟪(cross k) (pt n i), pt n (i + 1)⟫ • fderiv ℝ G (pt n)
  rw [toward, h1, apply_single_sum]
  --> ⊢ ∑ k, ⟪(cross k) (pt n i), pt n (i + 1)⟫ * (fderiv ℝ G (pt n)) (Pi.single i ((cross k) (pt n i))) - 2 * (1 - 2 * t n ^ 2) * G (pt n) = …
  simp [hd, Finset.sum_add_distrib, ← Finset.mul_sum, h2, inner_pt]
  --> ⊢ … = -(G (pt n) * (2 * (1 - 2 * t n ^ 2))) + ∑ x, ⟪(cross x) (pt n i), pt n (i + 1)⟫ * (fderiv ℝ G (pt n)) (Pi.single i ((cross x) (pt n i)))
  ring

/-- `t` with its cusp rounded off. -/
def soft (ε : ℝ) (x : Fin 2 → Space) : ℝ := √(ε + (1 - ε) / 4 * ‖x 0 - x 1‖ ^ 2)
@[fun_prop] lemma continuous_soft (ε) : Continuous (soft ε) := by unfold soft; /-> ⊢ Continuous fun x => √(ε + (1 - ε) / 4 * ‖x 0 - x 1‖ ^ 2) -/ fun_prop

section
variable {ε : ℝ} (hε : ε ∈ Ioo 0 1)
include hε

lemma soft_arg (x : Fin 2 → Space) : 0 < ε + (1 - ε) / 4 * ‖x 0 - x 1‖ ^ 2 := by
  have := hε.1; have := sub_pos.2 hε.2; /-> this✝ : 0 < ε;  this : 0 < 1 - ε -/ positivity

lemma soft_pos (x) : 0 < soft ε x := Real.sqrt_pos.2 (soft_arg hε x)

lemma soft_smooth {m} : ContDiff ℝ m (soft ε) :=
  .sqrt (contDiff_const.add (contDiff_const.mul (.norm_sq ℝ (by fun_prop))))
    fun x => (soft_arg hε x).ne'

lemma soft_mem (n) : soft ε (pt n) ∈ Icc 0 1 ∧ t n / soft ε (pt n) ∈ Icc 0 1 := by
  have h : soft ε (pt n) ^ 2 = ε + (1 - ε) * t n ^ 2 := by
    rw [soft, Real.sq_sqrt (soft_arg hε _).le, t]; /-> ⊢ ε + (1 - ε) / 4 * ‖pt n 0 - pt n 1‖ ^ 2 = ε + (1 - ε) * (‖pt n 0 - pt n 1‖ / 2) ^ 2 -/ ring
  have hp := soft_pos hε (pt n)
  --> hp : 0 < soft ε (pt n)
  have ht := t_mem n
  --> ht : t n ∈ Icc 0 1
  have : t n ^ 2 ≤ 1 := pow_le_one₀ ht.1 ht.2
  refine ⟨⟨hp.le, ?_⟩, div_nonneg ht.1 hp.le, (div_le_one hp).2 ?_⟩ <;>
    exact le_of_sq_le_sq (by nlinarith [hε.1, hε.2]) (by positivity)

lemma soft_deriv {w : ℝ → ℝ} {w' : ℝ} {n} (hw : HasDerivAt w w' (soft ε (pt n))) (i) (y : Space) :
    fderiv ℝ (fun x => w (soft ε x)) (pt n) (Pi.single i (y - ⟪pt n i, y⟫ • pt n i)) =
      -w' * (1 - ε) / (4 * soft ε (pt n)) *
        (⟪pt n (i + 1), y⟫ - (1 - 2 * t n ^ 2) * ⟪pt n i, y⟫) := by
  have h := (hw.comp_hasFDerivAt (f := soft ε) _ (((((hasFDerivAt_apply (𝕜 := ℝ) 0 (pt n)).fun_sub
    (hasFDerivAt_apply 1 (pt n))).norm_sq.const_mul ((1 - ε) / 4)).const_add ε).sqrt
      (soft_arg hε _).ne')).fderiv
  --> h : fderiv ℝ (w ∘ soft ε) (pt n) = w' • (1 / (2 * √(ε + (1 - ε) / 4 * ‖pt n 0 - pt n 1‖ ^ 2))) • ((1 - ε) / 4) • 2 • (innerSL ℝ) (pt n 0 - pt n 1) ∘SL (ContinuousLinearMap.proj 0 - ContinuousLinearMap.proj 1)
  rw [Function.comp_def] at h
  --> h : fderiv ℝ (fun x => w (soft ε x)) (pt n) = …
  rw [h, ← inner_pt n i, ← soft]
  --> ⊢ (w' • (1 / (2 * soft ε (pt n))) • ((1 - ε) / 4) • 2 • (innerSL ℝ) (pt n 0 - pt n 1) ∘SL (ContinuousLinearMap.proj 0 - ContinuousLinearMap.proj 1)) … = -w' * (1 - ε) / (4 * soft ε (pt n)) * (⟪pt n (i + 1), y⟫ - ⟪pt n i, pt n (i + 1)⟫ * ⟪pt n i, y⟫)
  fin_cases i <;> simp [inner_sub_right, inner_smul_right, real_inner_comm (pt n 0) (pt n 1)] <;> ring

/-- Integration by parts against the field `w(s) / s`, where `s` is the rounded `t`. -/
lemma parts_soft {F} (hF : Smooth F) {w : ℝ → ℝ} (hw : ∀ s ∈ Icc 0 1, ContDiffAt ℝ 1 w s) (i) :
    ∫ n, (let s := soft ε (pt n); (w s * toward i F n - ((1 - ε) * (t n / s) ^ 2 * (1 - t n ^ 2) *
      (s * deriv w s - w s) + 2 * (1 - 2 * t n ^ 2) * w s) * F (pt n)) / s) ∂area = 0 := by
  have hs : Smooth fun x => w (soft ε x) / soft ε x := fun n =>
    ((hw _ (soft_mem hε n).1).comp _ (soft_smooth hε).contDiffAt).div (soft_smooth hε).contDiffAt
      (soft_pos hε _).ne'
  refine Eq.trans ?_ (parts_smooth (fun n => (hs n).mul (hF n)) i)
  --> ⊢ … = ∫ (n : Pair), toward i (fun x => w (soft ε x) / soft ε x * F x) n - 2 * (1 - 2 * t n ^ 2) * (w (soft ε (pt n)) / soft ε (pt n) * F (pt n)) ∂area
  congr 1; ext n
  --> n : Pair  ⊢ (let s := soft ε (pt n); …) = …
  have hp := (soft_pos hε (pt n)).ne'
  --> hp : soft ε (pt n) ≠ 0
  have h := soft_deriv hε (((hw _ (soft_mem hε n).1).differentiableAt
    one_ne_zero).hasDerivAt.fun_div (hasDerivAt_id' _) hp) i (pt n (i + 1))
  --> h : (fderiv ℝ (fun x => w (soft ε x) / soft ε x) (pt n)) (Pi.single i (pt n (i + 1) - ⟪pt n i, pt n (i + 1)⟫ • pt n i)) = -((deriv w (soft ε (pt n)) * soft ε (pt n) - w (soft ε (pt n)) * 1) / soft ε (pt n) ^ 2) * (1 - ε) / (4 * soft ε (pt n)) * (⟪pt n (i + 1), pt n (i + 1)⟫ - (1 - 2 * t n ^ 2) * ⟪pt n i, pt n (i + 1)⟫)
  rw [inner_pt, real_inner_self_eq_norm_sq, norm_pt] at h
  --> h : … (Pi.single i (pt n (i + 1) - (1 - 2 * t n ^ 2) • pt n i)) = … * (1 ^ 2 - (1 - 2 * t n ^ 2) * (1 - 2 * t n ^ 2))
  simp only [toward, fderiv_fun_mul ((hs n).differentiableAt one_ne_zero)
    ((hF n).differentiableAt one_ne_zero), add_apply, smul_apply, smul_eq_mul, h]
  field_simp
  ring
end

lemma soft_tendsto (n) : Tendsto (fun ε => soft ε (pt n)) (𝓝[>] 0) (𝓝 (t n)) := by
  refine (Continuous.tendsto' (by unfold soft; fun_prop) 0 _ ?_).mono_left nhdsWithin_le_nhds
  --> ⊢ soft 0 (pt n) = t n
  rw [← Real.sqrt_sq (t_mem n).1, soft, t]; congr 1; /-> ⊢ 0 + (1 - 0) / 4 * ‖pt n 0 - pt n 1‖ ^ 2 = (‖pt n 0 - pt n 1‖ / 2) ^ 2 -/ ring

/-- The Coulomb potential has a finite integral, by the case `w = F = 1` and Fatou's lemma. -/
lemma coulomb_finite : ∫⁻ n, (ENNReal.ofReal (t n))⁻¹ ∂area ≠ ⊤ := by
  have key (ε) (hε : ε ∈ Ioo (0 : ℝ) 1) :
      ∫⁻ n, (ENNReal.ofReal (soft ε (pt n)))⁻¹ ∂area ≤ ENNReal.ofReal (∫ _, 4 ∂area) := by
    have hp (n) := soft_pos hε (pt n)
    --> hp : ∀ (n : Pair), 0 < soft ε (pt n)
    have hn (n) := (hp n).ne'
    --> hn : ∀ (n : Pair), soft ε (pt n) ≠ 0
    have hi := integrable_of_continuous (g := fun n => (soft ε (pt n))⁻¹) (by fun_prop (disch := exact hn))
    --> hi : Integrable (fun n => (soft ε (pt n))⁻¹) area
    have h := parts_soft hε (F := fun _ => 1) (fun _ => contDiffAt_const) (w := fun _ => 1)
      (fun _ _ => contDiffAt_const) 0
    --> h : ∫ (n : Pair), have s := soft ε (pt n); (1 * toward 0 (fun x => 1) n - ((1 - ε) * (t n / s) ^ 2 * (1 - t n ^ 2) * (s * deriv (fun x => 1) s - 1) + 2 * (1 - 2 * t n ^ 2) * 1) * 1) / s ∂area = 0
    simp only [toward, fderiv_fun_const, deriv_const, Pi.zero_apply, zero_apply] at h
    --> h : ∫ (n : Pair), (1 * 0 - ((1 - ε) * (t n / soft ε (pt n)) ^ 2 * (1 - t n ^ 2) * (soft ε (pt n) * 0 - 1) + 2 * (1 - 2 * t n ^ 2) * 1) * 1) / soft ε (pt n) ∂area = 0
    simp only [← ENNReal.ofReal_inv_of_pos (hp _)]
    --> ⊢ ∫⁻ (n : Pair), ENNReal.ofReal (soft ε (pt n))⁻¹ ∂area ≤ ENNReal.ofReal (∫ (x : Pair), 4 ∂area)
    rw [← ofReal_integral_eq_lintegral_ofReal hi (.of_forall fun n => (inv_pos.2 (hp n)).le)]
    --> ⊢ ENNReal.ofReal (∫ (x : Pair), (soft ε (pt x))⁻¹ ∂area) ≤ ENNReal.ofReal (∫ (x : Pair), 4 ∂area)
    refine ENNReal.ofReal_le_ofReal (sub_nonneg.1 (h.ge.trans ?_))
    --> ⊢ ∫ (n : Pair), (1 * 0 - ((1 - ε) * (t n / soft ε (pt n)) ^ 2 * (1 - t n ^ 2) * (soft ε (pt n) * 0 - 1) + 2 * (1 - 2 * t n ^ 2) * 1) * 1) / soft ε (pt n) ∂area ≤ ∫ (x : Pair), 4 ∂area - ∫ (x : Pair), (soft ε (pt x))⁻¹ ∂area
    rw [← integral_sub (integrable_const _) hi]
    --> ⊢ … ≤ ∫ (a : Pair), 4 - (soft ε (pt a))⁻¹ ∂area
    refine integral_mono (integrable_of_continuous (by fun_prop (disch := exact hn)))
      ((integrable_const _).sub hi) fun n => ?_
    --> n : Pair  ⊢ … ≤ 4 - (soft ε (pt n))⁻¹
    obtain ⟨h0, h1⟩ := (soft_mem hε n).2
    --> h0 : 0 ≤ t n / soft ε (pt n);  h1 : t n / soft ε (pt n) ≤ 1
    obtain ⟨h2, h3⟩ := t_mem n
    --> h2 : 0 ≤ t n;  h3 : t n ≤ 1
    have : (1 - ε) * (t n / soft ε (pt n)) ^ 2 * (1 - t n ^ 2) ≤ 1 :=
      mul_le_one₀ (mul_le_one₀ (by linarith [hε.1]) (by positivity) (pow_le_one₀ h0 h1))
        (by nlinarith) (by nlinarith)
    rw [div_le_one (hp n)] at h1
    --> h1 : t n ≤ soft ε (pt n)
    rw [div_le_iff₀ (hp n), sub_mul 4, inv_mul_cancel₀ (hn n)]
    --> ⊢ 1 * 0 - … ≤ 4 * soft ε (pt n) - 1
    nlinarith
  --> key : ∀ ε ∈ Ioo 0 1, ∫⁻ (n : Pair), (ENNReal.ofReal (soft ε (pt n)))⁻¹ ∂area ≤ ENNReal.ofReal (∫ (x : Pair), 4 ∂area)
  refine ne_top_of_le_ne_top (ENNReal.ofReal_ne_top (r := ∫ _, 4 ∂area)) ?_
  --> ⊢ ∫⁻ (n : Pair), (ENNReal.ofReal (t n))⁻¹ ∂area ≤ ENNReal.ofReal (∫ (x : Pair), 4 ∂area)
  simp only [← fun n => (ENNReal.tendsto_ofReal (soft_tendsto n)).inv.liminf_eq]
  --> ⊢ ∫⁻ (n : Pair), liminf (fun x => (ENNReal.ofReal (soft x (pt n)))⁻¹) (𝓝[>] 0) ∂area ≤ …
  exact (lintegral_liminf_le fun ε => by fun_prop).trans (liminf_le_of_frequently_le'
    (eventually_of_mem (Ioo_mem_nhdsGT one_pos) key).frequently)

lemma t_pos : ∀ᵐ n ∂area, 0 < t n := by
  filter_upwards [ae_lt_top (by fun_prop) coulomb_finite] with n hn
  --> n : Pair;  hn : (ENNReal.ofReal (t n))⁻¹ < ⊤
  simpa using hn

lemma integrable_div {g : Pair → ℝ} (hg : Continuous g) : Integrable (fun n => g n / t n) area := by
  have h := integrable_toReal_of_lintegral_ne_top (by fun_prop) coulomb_finite
  --> h : Integrable (fun x => (ENNReal.ofReal (t x))⁻¹.toReal) area
  simp only [ENNReal.toReal_inv, ENNReal.toReal_ofReal (t_mem _).1] at h
  --> h : Integrable (fun x => (t x)⁻¹) area
  obtain ⟨B, hB⟩ := isCompact_univ.exists_bound_of_continuousOn hg.continuousOn
  --> B : ℝ;  hB : ∀ x ∈ univ, ‖g x‖ ≤ B
  exact h.bdd_mul hg.aestronglyMeasurable (.of_forall fun n => hB n trivial)

/-- The rounding can be removed, by dominated convergence. -/
lemma soft_limit (Φ : Pair → ℝ → ℝ → ℝ → ℝ) (hΦ : ∀ q : Pair × ℝ × ℝ × ℝ, q.2.2.1 ∈ Icc 0 1 →
      ContinuousAt (fun q : Pair × ℝ × ℝ × ℝ => Φ q.1 q.2.1 q.2.2.1 q.2.2.2) q) :
    Tendsto (fun ε => ∫ n, Φ n ε (soft ε (pt n)) (t n / soft ε (pt n)) / t n ∂area) (𝓝[>] 0)
      (𝓝 (∫ n, Φ n 0 (t n) 1 / t n ∂area)) := by
  have hI := isCompact_Icc (a := (0 : ℝ)) (b := 1)
  --> hI : IsCompact (Icc 0 1)
  obtain ⟨B, hB⟩ := (isCompact_univ.prod (hI.prod (hI.prod hI))).exists_bound_of_continuousOn
    fun q hq => (hΦ q hq.2.2.1).continuousWithinAt
  --> B : ℝ;  hB : ∀ x ∈ univ ×ˢ Icc 0 1 ×ˢ Icc 0 1 ×ˢ Icc 0 1, ‖Φ x.1 x.2.1 x.2.2.1 x.2.2.2‖ ≤ B
  refine tendsto_integral_filter_of_dominated_convergence (fun n => B / t n) ?_ ?_
    (integrable_div continuous_const) ?_
  --> ⊢ ∀ᶠ (n : ℝ) in 𝓝[>] 0, AEStronglyMeasurable (fun n_1 => Φ n_1 n (soft n (pt n_1)) (t n_1 / soft n (pt n_1)) / t n_1) area
  · filter_upwards [Ioo_mem_nhdsGT one_pos] with ε hε
    --> ε : ℝ;  hε : ε ∈ Ioo 0 1
    --> ⊢ AEStronglyMeasurable (fun n => Φ n ε (soft ε (pt n)) (t n / soft ε (pt n)) / t n) area
    refine (integrable_div (continuous_iff_continuousAt.2 fun n => ?_)).1
    --> n : Pair  ⊢ ContinuousAt (fun n => Φ n ε (soft ε (pt n)) (t n / soft ε (pt n))) n
    exact (hΦ _ (soft_mem hε n).1).comp (f := fun n => (n, ε, soft ε (pt n), t n / soft ε (pt n)))
      (by fun_prop (disch := exact (soft_pos hε _).ne'))
  --> ⊢ ∀ᶠ (n : ℝ) in 𝓝[>] 0, ∀ᵐ (a : Pair) ∂area, ‖Φ a n (soft n (pt a)) (t a / soft n (pt a)) / t a‖ ≤ B / t a
  · filter_upwards [Ioo_mem_nhdsGT one_pos] with ε hε
    --> ε : ℝ;  hε : ε ∈ Ioo 0 1
    --> ⊢ ∀ᵐ (a : Pair) ∂area, ‖Φ a ε (soft ε (pt a)) (t a / soft ε (pt a)) / t a‖ ≤ B / t a
    refine .of_forall fun n => ?_
    --> n : Pair  ⊢ ‖Φ n ε (soft ε (pt n)) (t n / soft ε (pt n)) / t n‖ ≤ B / t n
    rw [norm_div, Real.norm_of_nonneg (t_mem n).1]
    --> ⊢ ‖Φ n ε (soft ε (pt n)) (t n / soft ε (pt n))‖ / t n ≤ B / t n
    exact div_le_div_of_nonneg_right
      (hB (n, ε, _, _) ⟨trivial, Ioo_subset_Icc_self hε, soft_mem hε n⟩) (t_mem n).1
  --> ⊢ ∀ᵐ (a : Pair) ∂area, Tendsto (fun n => Φ a n (soft n (pt a)) (t a / soft n (pt a)) / t a) (𝓝[>] 0) (𝓝 (Φ a 0 (t a) 1 / t a))
  · filter_upwards [t_pos] with n hn
    --> n : Pair;  hn : 0 < t n
    --> ⊢ Tendsto (fun n_1 => Φ n n_1 (soft n_1 (pt n)) (t n / soft n_1 (pt n)) / t n) (𝓝[>] 0) (𝓝 (Φ n 0 (t n) 1 / t n))
    have h := (tendsto_const_nhds (x := t n)).div (soft_tendsto n) hn.ne'
    --> h : Tendsto ((fun x => t n) / fun ε => soft ε (pt n)) (𝓝[>] 0) (𝓝 (t n / t n))
    rw [div_self hn.ne'] at h
    --> h : Tendsto ((fun x => t n) / fun ε => soft ε (pt n)) (𝓝[>] 0) (𝓝 1)
    exact ((hΦ (n, 0, t n, 1) (t_mem n)).tendsto.comp (tendsto_const_nhds.prodMk_nhds
      ((tendsto_id.mono_left nhdsWithin_le_nhds).prodMk_nhds
        ((soft_tendsto n).prodMk_nhds h)))).div_const _

/-- Integration by parts against the singular field `w(t) / t`. The factor of `F` is `(p w)'`. -/
lemma parts {F} (hF : Smooth F) {w : ℝ → ℝ} (hw : ∀ s ∈ Icc 0 1, ContDiffAt ℝ 1 w s) (i) :
    ∫ n, (w (t n) * toward i F n - (t n * (1 - t n ^ 2) * deriv w (t n) +
      (1 - 3 * t n ^ 2) * w (t n)) * F (pt n)) / t n ∂area = 0 := by
  have h := soft_limit (fun n ε s r => r * (w s * toward i F n - ((1 - ε) * r ^ 2 * (1 - t n ^ 2) *
      (s * deriv w s - w s) + 2 * (1 - 2 * t n ^ 2) * w s) * F (pt n))) fun q hq => by
    --> q : Pair × ℝ × ℝ × ℝ;  hq : q.2.2.1 ∈ Icc 0 1
    --> ⊢ ContinuousAt (fun q => q.2.2.2 * (w q.2.2.1 * toward i F q.1 - ((1 - q.2.1) * q.2.2.2 ^ 2 * (1 - t q.1 ^ 2) * (q.2.2.1 * deriv w q.2.2.1 - w q.2.2.1) + 2 * (1 - 2 * t q.1 ^ 2) * w q.2.2.1) * F (pt q.1))) q
    have := (hw _ hq).continuousAt
    --> this : ContinuousAt w q.2.2.1
    have : ContinuousAt (deriv w) q.2.2.1 :=
      ((hw _ hq).continuousAt_fderiv one_ne_zero).clm_apply continuousAt_const
    have := hF.toward i
    --> this : Continuous (toward i F)
    have := (hF q.1).continuousAt
    --> this : ContinuousAt F (pt q.1)
    generalize deriv w = w', toward i F = D at *
    --> w' : ℝ → ℝ;  D : Pair → ℝ;  this✝ : ContinuousAt w' q.2.2.1;  this : Continuous D
    --> ⊢ ContinuousAt (fun q => q.2.2.2 * (w q.2.2.1 * D q.1 - (… * (q.2.2.1 * w' q.2.2.1 - w q.2.2.1) + 2 * (1 - 2 * t q.1 ^ 2) * w q.2.2.1) * F (pt q.1))) q
    fun_prop
  refine Eq.trans (by congr 1; ext n; ring) (tendsto_nhds_unique h (tendsto_const_nhds.congr' ?_))
  --> ⊢ (fun x => 0) =ᶠ[𝓝[>] 0] fun ε => ∫ (n : Pair), t n / soft ε (pt n) * (w (soft ε (pt n)) * toward i F n - ((1 - ε) * (t n / soft ε (pt n)) ^ 2 * (1 - t n ^ 2) * (soft ε (pt n) * deriv w (soft ε (pt n)) - w (soft ε (pt n))) + 2 * (1 - 2 * t n ^ 2) * w (soft ε (pt n))) * F (pt n)) / t n ∂area
  filter_upwards [Ioo_mem_nhdsGT one_pos] with ε hε
  --> ε : ℝ;  hε : ε ∈ Ioo 0 1
  --> ⊢ 0 = ∫ (n : Pair), t n / soft ε (pt n) * (w (soft ε (pt n)) * toward i F n - ((1 - ε) * (t n / soft ε (pt n)) ^ 2 * (1 - t n ^ 2) * (soft ε (pt n) * deriv w (soft ε (pt n)) - w (soft ε (pt n))) + 2 * (1 - 2 * t n ^ 2) * w (soft ε (pt n))) * F (pt n)) / t n ∂area
  refine (parts_soft hε hF hw i).symm.trans (integral_congr_ae ?_)
  --> ⊢ (fun n => have s := soft ε (pt n); (w s * toward i F n - ((1 - ε) * (t n / s) ^ 2 * (1 - t n ^ 2) * (s * deriv w s - w s) + 2 * (1 - 2 * t n ^ 2) * w s) * F (pt n)) / s) =ᵐ[area] fun n => …
  filter_upwards [t_pos] with n hn
  --> n : Pair;  hn : 0 < t n  ⊢ (have s := soft ε (pt n); …) = …
  field_simp

def p : ℝ[X] := X * (1 - X ^ 2)

/-- With `ρ = 4R` and `l = 4R²E`, this is `8R² t (H - E)` on functions of `t`. -/
def L (ρ l : ℝ) (f : ℝ[X]) : ℝ[X] := -2 * derivative (p * derivative f) + (C ρ - 2 * C l * X) * f

@[fun_prop] lemma contDiff_eval (f : ℝ[X]) {m} : ContDiff ℝ m fun s => f.eval s := by
  simpa using f.contDiff_aeval (𝕜 := ℝ) m

/-- The case `w = g / f` of `parts`. -/
lemma parts_ratio {F} (hF : Smooth F) (g : ℝ[X]) {f : ℝ[X]} (hf : ∀ s ∈ Icc 0 1, 0 < f.eval s) (i) :
    ∫ n, (g.eval (t n) / f.eval (t n) * toward i F n - (derivative (p * g) * f -
      p * g * derivative f).eval (t n) / f.eval (t n) ^ 2 * F (pt n)) / t n ∂area = 0 := by
  refine Eq.trans ?_ (parts hF (w := fun s => g.eval s / f.eval s) (fun s hs =>
    (contDiff_eval g).contDiffAt.div (contDiff_eval f).contDiffAt (hf s hs).ne') i)
  --> ⊢ … = ∫ (n : Pair), (eval (t n) g / eval (t n) f * toward i F n - (t n * (1 - t n ^ 2) * deriv (fun s => eval s g / eval s f) (t n) + (1 - 3 * t n ^ 2) * (eval (t n) g / eval (t n) f)) * F (pt n)) / t n ∂area
  congr 1; ext n
  --> n : Pair
  --> ⊢ (eval (t n) g / eval (t n) f * toward i F n - eval (t n) (derivative (p * g) * f - p * g * derivative f) / eval (t n) f ^ 2 * F (pt n)) / t n = (eval (t n) g / eval (t n) f * toward i F n - (t n * (1 - t n ^ 2) * deriv (fun s => eval s g / eval s f) (t n) + (1 - 3 * t n ^ 2) * (eval (t n) g / eval (t n) f)) * F (pt n)) / t n
  have h := (hf _ (t_mem n)).ne'
  --> h : eval (t n) f ≠ 0
  rw [((g.hasDerivAt _).fun_div (f.hasDerivAt _) h).deriv]
  --> ⊢ … = (… - (t n * (1 - t n ^ 2) * ((eval (t n) (derivative g) * eval (t n) f - eval (t n) g * eval (t n) (derivative f)) / eval (t n) f ^ 2) + …) * F (pt n)) / t n
  congr 3
  --> ⊢ eval (t n) (derivative (p * g) * f - p * g * derivative f) / eval (t n) f ^ 2 = t n * (1 - t n ^ 2) * ((eval (t n) (derivative g) * eval (t n) f - eval (t n) g * eval (t n) (derivative f)) / eval (t n) f ^ 2) + (1 - 3 * t n ^ 2) * (eval (t n) g / eval (t n) f)
  simp [p]; field_simp; /-> ⊢ ((1 - t n ^ 2 + -(t n ^ 2 * (1 + 1))) * eval (t n) g + t n * (1 - t n ^ 2) * eval (t n) (derivative g)) * eval (t n) f - t n * (1 - t n ^ 2) * eval (t n) g * eval (t n) (derivative f) = t n * (1 - t n ^ 2) * … + eval (t n) g * eval (t n) f * (1 - t n ^ 2 * 3) -/ ring

lemma sum_toward_sq (n i) :
    ∑ k, (pt n (i + 1) k - (1 - 2 * t n ^ 2) * pt n i k) ^ 2 = 4 * t n ^ 2 * (1 - t n ^ 2) := by
  have h (j) : ⟪pt n j, pt n j⟫ = 1 := by simp
  have h' := inner_pt n i
  --> h' : ⟪pt n i, pt n (i + 1)⟫ = 1 - 2 * t n ^ 2
  simp only [inner_eq, Fin.sum_univ_three] at *
  --> h : ∀ (j : Fin 2), (pt n j).ofLp 0 * (pt n j).ofLp 0 + (pt n j).ofLp 1 * (pt n j).ofLp 1 + (pt n j).ofLp 2 * (pt n j).ofLp 2 = 1
  --> h' : (pt n i).ofLp 0 * (pt n (i + 1)).ofLp 0 + (pt n i).ofLp 1 * (pt n (i + 1)).ofLp 1 + (pt n i).ofLp 2 * (pt n (i + 1)).ofLp 2 = 1 - 2 * t n ^ 2
  --> ⊢ ((pt n (i + 1)).ofLp 0 - (1 - 2 * t n ^ 2) * (pt n i).ofLp 0) ^ 2 + ((pt n (i + 1)).ofLp 1 - (1 - 2 * t n ^ 2) * (pt n i).ofLp 1) ^ 2 + ((pt n (i + 1)).ofLp 2 - (1 - 2 * t n ^ 2) * (pt n i).ofLp 2) ^ 2 = 4 * t n ^ 2 * (1 - t n ^ 2)
  linear_combination h (i + 1) + (1 - 2 * t n ^ 2) ^ 2 * h i - 2 * (1 - 2 * t n ^ 2) * h'

/-- The square of the gradient along the sphere of electron `i`. -/
def gradSq (i : Fin 2) (ψ : (Fin 2 → Space) → ℝ) (n : Pair) : ℝ :=
  ∑ k, fderiv ℝ ψ (pt n) (Pi.single i (EuclideanSpace.single k 1 - pt n i k • pt n i)) ^ 2

lemma Smooth.gradSq {ψ} (h : Smooth ψ) (i) : Continuous (gradSq i ψ) :=
  continuous_finsetSum _ fun k _ => (h.cont' i (by unfold pt; fun_prop)).pow 2

/-- Completing the square. -/
lemma square (ψ i n) (α : ℝ) :
    0 ≤ gradSq i ψ n + 2 * α * toward i ψ n + α ^ 2 * (4 * t n ^ 2 * (1 - t n ^ 2)) := by
  have h (x y : Space) : y - ⟪x, y⟫ • x = ∑ k, y k • (EuclideanSpace.single k 1 - x k • x) := by
    simp only [inner_eq, Fin.sum_univ_three]; ext j; /-> j : Fin 3  ⊢ (y - (x.ofLp 0 * y.ofLp 0 + x.ofLp 1 * y.ofLp 1 + x.ofLp 2 * y.ofLp 2) • x).ofLp j = (y.ofLp 0 • (EuclideanSpace.single 0 1 - x.ofLp 0 • x) + y.ofLp 1 • (EuclideanSpace.single 1 1 - x.ofLp 1 • x) + y.ofLp 2 • (EuclideanSpace.single 2 1 - x.ofLp 2 • x)).ofLp j -/ fin_cases j <;> simp <;> ring
  specialize h (pt n i) (pt n (i + 1) - (1 - 2 * t n ^ 2) • pt n i)
  --> h : pt n (i + 1) - (1 - 2 * t n ^ 2) • pt n i - ⟪pt n i, pt n (i + 1) - (1 - 2 * t n ^ 2) • pt n i⟫ • pt n i = ∑ k, (pt n (i + 1) - (1 - 2 * t n ^ 2) • pt n i).ofLp k • (EuclideanSpace.single k 1 - (pt n i).ofLp k • pt n i)
  rw [inner_sub_right, inner_smul_right, inner_pt, real_inner_self_eq_norm_sq, norm_pt, one_pow,
    mul_one, sub_self, zero_smul, sub_zero] at h
  --> h : pt n (i + 1) - (1 - 2 * t n ^ 2) • pt n i = ∑ k, (pt n (i + 1) - (1 - 2 * t n ^ 2) • pt n i).ofLp k • (EuclideanSpace.single k 1 - (pt n i).ofLp k • pt n i)
  rw [toward, h, apply_single_sum, ← sum_toward_sq n i, gradSq]
  --> ⊢ 0 ≤ ∑ k, (fderiv ℝ ψ (pt n)) (Pi.single i (EuclideanSpace.single k 1 - (pt n i).ofLp k • pt n i)) ^ 2 + 2 * α * ∑ k, (pt n (i + 1) - (1 - 2 * t n ^ 2) • pt n i).ofLp k * (fderiv ℝ ψ (pt n)) (Pi.single i (EuclideanSpace.single k 1 - (pt n i).ofLp k • pt n i)) + α ^ 2 * ∑ k, ((pt n (i + 1)).ofLp k - (1 - 2 * t n ^ 2) * (pt n i).ofLp k) ^ 2
  simp only [Finset.mul_sum, ← Finset.sum_add_distrib, PiLp.sub_apply, PiLp.smul_apply, smul_eq_mul]
  --> ⊢ 0 ≤ ∑ x, ((fderiv ℝ ψ (pt n)) (Pi.single i (EuclideanSpace.single x 1 - (pt n i).ofLp x • pt n i)) ^ 2 + 2 * α * (((pt n (i + 1)).ofLp x - (1 - 2 * t n ^ 2) * (pt n i).ofLp x) * (fderiv ℝ ψ (pt n)) (Pi.single i (EuclideanSpace.single x 1 - (pt n i).ofLp x • pt n i))) + α ^ 2 * ((pt n (i + 1)).ofLp x - (1 - 2 * t n ^ 2) * (pt n i).ofLp x) ^ 2)
  have (x y : ℝ) : 0 ≤ x ^ 2 + 2 * α * (y * x) + α ^ 2 * y ^ 2 := by nlinarith [sq_nonneg (x + α * y)]
  exact Finset.sum_nonneg fun k _ => this _ _

/-- The claim, multiplied by `8R²`. -/
lemma claim_iff (hR : 0 < radius) (E : ℝ) : Claim E ↔ ∀ ψ, ContDiff ℝ (⊤ : ℕ∞) ψ →
    0 ≤ ∫ n, (4 * t n * (gradSq 0 ψ n + gradSq 1 ψ n) +
      (4 * radius - 8 * radius ^ 2 * E * t n) * ψ (pt n) ^ 2) / t n ∂area := by
  refine forall₂_congr fun ψ hψ => ?_
  --> ψ : (Fin 2 → Space) → ℝ;  hψ : ContDiff ℝ (↑⊤) ψ
  --> ⊢ ((∀ (i j : Fin 2), i ≠ j → (↑i < 1 ↔ ↑j < 1) → ∀ (n : Fin 2 → Space), ψ (n ∘ ⇑(Equiv.swap i j)) = -ψ n) → (E * overSphere fun n => ψ n ^ 2) ≤ overSphere fun n => kinetic ψ n + potential n * ψ n ^ 2) ↔ …
  have hs : Smooth ψ := fun n => hψ.contDiffAt.of_le (by simp)
  have h0 := hs.gradSq 0; have h1 := hs.gradSq 1; have hc := hψ.continuous
  --> h0 : Continuous (gradSq 0 ψ);  h1 : Continuous (gradSq 1 ψ);  hc : Continuous ψ
  have he : (overSphere fun n => kinetic ψ n + potential n * ψ n ^ 2) =
      (∫ n, (4 * t n * (gradSq 0 ψ n + gradSq 1 ψ n) + 4 * radius * ψ (pt n) ^ 2) / t n ∂area) /
        (8 * radius ^ 2) := by
    rw [← integral_div]
    --> ⊢ … = ∫ (a : Pair), (4 * t a * (gradSq 0 ψ a + gradSq 1 ψ a) + 4 * radius * ψ (pt a) ^ 2) / t a / (8 * radius ^ 2) ∂area
    refine integral_congr_ae ?_
    --> ⊢ (fun n => (fun n => kinetic ψ n + potential n * ψ n ^ 2) fun i => ↑(n i)) =ᵐ[Measure.pi fun x => volume.toSphere] fun a => …
    filter_upwards [t_pos] with n hn
    --> n : Fin 2 → ↑(Metric.sphere 0 1);  hn : 0 < t n
    --> ⊢ (kinetic ψ fun i => ↑(n i)) + (potential fun i => ↑(n i)) * (ψ fun i => ↑(n i)) ^ 2 = (4 * t n * (gradSq 0 ψ n + gradSq 1 ψ n) + 4 * radius * ψ (pt n) ^ 2) / t n / (8 * radius ^ 2)
    have hk : kinetic ψ (pt n) = (gradSq 0 ψ n + gradSq 1 ψ n) / (2 * radius ^ 2) := by
      simp only [kinetic, gradSq, ← Finset.sum_div, Fin.sum_univ_two]
    have hv : potential (pt n) = 1 / (radius * (2 * t n)) := by
      rw [potential, Fin.sum_univ_two, show Finset.Iio (0 : Fin 2) = ∅ by decide,
        show Finset.Iio (1 : Fin 2) = {0} by decide, t, norm_sub_rev, mul_div_cancel₀ _ two_ne_zero]
      --> ⊢ ∑ j ∈ ∅, 1 / (radius * ‖pt n 0 - pt n j‖) + ∑ j ∈ {0}, 1 / (radius * ‖pt n 1 - pt n j‖) = 1 / (radius * ‖pt n 1 - pt n 0‖)
      simp
    change kinetic ψ (pt n) + potential (pt n) * ψ (pt n) ^ 2 = _
    --> ⊢ kinetic ψ (pt n) + potential (pt n) * ψ (pt n) ^ 2 = …
    rw [hk, hv]; field_simp; /-> ⊢ ((gradSq 0 ψ n + gradSq 1 ψ n) * t n + radius * ψ (pt n) ^ 2) * 8 = 2 * ((gradSq 0 ψ n + gradSq 1 ψ n) * t n + radius * ψ (pt n) ^ 2) * 4 -/ ring
  rw [imp_iff_right (by intro i j h h'; omega), he, le_div_iff₀' (by positivity), ← sub_nonneg,
    show (overSphere fun n => ψ n ^ 2) = ∫ n, ψ (pt n) ^ 2 ∂area from rfl, ← mul_assoc,
    ← integral_const_mul,
    ← integral_sub (integrable_div (by fun_prop)) (integrable_of_continuous (by fun_prop))]
  --> ⊢ 0 ≤ ∫ (a : Pair), (4 * t a * (gradSq 0 ψ a + gradSq 1 ψ a) + 4 * radius * ψ (pt a) ^ 2) / t a - 8 * radius ^ 2 * E * ψ (pt a) ^ 2 ∂area ↔ …
  refine iff_of_eq (congrArg _ (integral_congr_ae ?_))
  --> ⊢ (fun a => …) =ᵐ[area] fun n => …
  filter_upwards [t_pos] with n hn
  --> n : Pair;  hn : 0 < t n
  --> ⊢ (… + 4 * radius * ψ (pt n) ^ 2) / t n - 8 * radius ^ 2 * E * ψ (pt n) ^ 2 = (4 * t n * (gradSq 0 ψ n + gradSq 1 ψ n) + …) / t n
  field_simp; /-> ⊢ 4 * (t n * (gradSq 0 ψ n + gradSq 1 ψ n) + radius * ψ (pt n) ^ 2) - t n * radius ^ 2 * ψ (pt n) ^ 2 * 8 * E = … + radius * ψ (pt n) ^ 2 * (4 - t n * radius * 8 * E) -/ ring

/-- **Lower bound.** Let `f > 0` be a supersolution when the repulsion is `1 + ε` times stronger. -/
theorem barta (hR : 0 < radius) {E l ε : ℝ} (hε : 0 ≤ ε) (hE : (1 + ε) * (4 * radius ^ 2 * E) ≤ l)
    {f : ℝ[X]} (hf : ∀ s ∈ Icc 0 1, 0 < f.eval s)
    (hL : ∀ s ∈ Icc 0 1, 0 ≤ (L (4 * radius + 4 * radius * ε) l f).eval s) : Claim E := by
  refine (claim_iff hR E).2 fun ψ hψ => ?_
  --> ψ : (Fin 2 → Space) → ℝ;  hψ : ContDiff ℝ (↑⊤) ψ
  --> ⊢ 0 ≤ ∫ (n : Pair), (4 * t n * (gradSq 0 ψ n + gradSq 1 ψ n) + (4 * radius - 8 * radius ^ 2 * E * t n) * ψ (pt n) ^ 2) / t n ∂area
  have hs : Smooth ψ := fun n => hψ.contDiffAt.of_le (by simp)
  have hs2 : Smooth fun x => ψ x ^ 2 := fun n => (hs n).pow 2
  have h0 := hs.gradSq 0; have h1 := hs.gradSq 1; have hc := hψ.continuous
  --> h0 : Continuous (gradSq 0 ψ);  h1 : Continuous (gradSq 1 ψ);  hc : Continuous ψ
  have h2 := hs2.toward 0; have h3 := hs2.toward 1
  --> h2 : Continuous (toward 0 fun x => ψ x ^ 2);  h3 : Continuous (toward 1 fun x => ψ x ^ 2)
  have hn (n) := (hf _ (t_mem n)).ne'
  --> hn : ∀ (n : Pair), eval (t n) f ≠ 0
  have h := congrArg₂ (· + ·) (parts_ratio hs2 (derivative f) hf 0) (parts_ratio hs2 (derivative f) hf 1)
  rw [← integral_add (integrable_div (by fun_prop (disch := simp [hn])))
    (integrable_div (by fun_prop (disch := simp [hn]))), add_zero, ← neg_eq_zero, ← integral_neg] at h
  refine nonneg_of_mul_nonneg_right (h.ge.trans ?_) (show 0 < 1 + ε by positivity)
  simp only [← integral_const_mul, ← add_div, ← neg_div, ← mul_div_assoc]
  refine integral_mono_ae (integrable_div (by fun_prop (disch := simp [hn])))
    (integrable_div (by fun_prop)) ?_
  filter_upwards [t_pos] with n ht
  --> n : Pair;  ht : 0 < t n
  --> ⊢ -(eval (t n) (derivative f) / eval (t n) f * toward 0 (fun x => ψ x ^ 2) n - eval (t n) (derivative (p * derivative f) * f - p * derivative f * derivative f) / eval (t n) f ^ 2 * ψ (pt n) ^ 2 + (eval (t n) (derivative f) / eval (t n) f * toward 1 (fun x => ψ x ^ 2) n - eval (t n) (derivative (p * derivative f) * f - p * derivative f * derivative f) / eval (t n) f ^ 2 * ψ (pt n) ^ 2)) / t n ≤ (1 + ε) * … / t n
  refine div_le_div_of_nonneg_right ?_ ht.le
  have hd (i) : toward i (fun x => ψ x ^ 2) n = 2 * ψ (pt n) * toward i ψ n := by
    simp [toward, (((hs n).differentiableAt one_ne_zero).hasFDerivAt.pow 2).fderiv]
  have hg (i) : 0 ≤ gradSq i ψ n := by unfold gradSq; /-> ⊢ 0 ≤ ∑ k, (fderiv ℝ ψ (pt n)) (Pi.single i (EuclideanSpace.single k 1 - (pt n i).ofLp k • pt n i)) ^ 2 -/ positivity
  have sq (i) := square ψ i n ((derivative f).eval (t n) / f.eval (t n) * ψ (pt n) / (4 * t n))
  --> sq : ∀ (i : Fin 2), 0 ≤ gradSq i ψ n + 2 * (eval (t n) (derivative f) / eval (t n) f * ψ (pt n) / (4 * t n)) * toward i ψ n + (eval (t n) (derivative f) / eval (t n) f * ψ (pt n) / (4 * t n)) ^ 2 * (4 * t n ^ 2 * (1 - t n ^ 2))
  --> ⊢ (long)
  have hl := div_nonneg (hL _ (t_mem n)) (hf _ (t_mem n)).le
  --> hl : 0 ≤ eval (t n) (L (4 * radius + 4 * radius * ε) l f) / eval (t n) f  ⊢ (long)
  have hn := hn n
  --> hn : eval (t n) f ≠ 0  ⊢ (long)
  simp only [L, hd] at hl ⊢
  --> hl : 0 ≤ eval (t n) (-2 * derivative (p * derivative f) + (C (4 * radius + 4 * radius * ε) - 2 * C l * X) * f) / eval (t n) f
  --> ⊢ -(… * (2 * ψ (pt n) * toward 0 ψ n) - … + (… * (2 * ψ (pt n) * toward 1 ψ n) - …)) ≤ …
  generalize derivative (p * derivative f) = q at hl ⊢
  --> q : ℝ[X]
  --> hl : 0 ≤ eval (t n) (-2 * q + (C (4 * radius + 4 * radius * ε) - 2 * C l * X) * f) / eval (t n) f
  --> ⊢ -(… - eval (t n) (q * f - p * derivative f * derivative f) / eval (t n) f ^ 2 * ψ (pt n) ^ 2 + (… - eval (t n) (q * f - p * derivative f * derivative f) / eval (t n) f ^ 2 * ψ (pt n) ^ 2)) ≤ …
  simp at hl
  --> hl : 0 ≤ (-(2 * eval (t n) q) + (4 * radius + 4 * radius * ε - 2 * l * t n) * eval (t n) f) / eval (t n) f
  linear_combination (norm := (apply le_of_eq; simp [p]; field_simp; ring))
    4 * t n * (sq 0 + sq 1) + 4 * t n * ε * (hg 0 + hg 1) + ψ (pt n) ^ 2 * (hl + 2 * t n * hE)

/-- `∫ g(t) / t` over the spheres, which is a constant times `∫₀¹ g`. -/
def I : ℝ[X] →ₗ[ℝ] ℝ where
  toFun g := ∫ n, g.eval (t n) / t n ∂area
  map_add' f g := by
    --> ⊢ ∫ (n : Pair), eval (t n) (f + g) / t n ∂area = ∫ (n : Pair), eval (t n) f / t n ∂area + ∫ (n : Pair), eval (t n) g / t n ∂area
    simp only [eval_add, add_div]
    --> ⊢ ∫ (n : Pair), eval (t n) f / t n + eval (t n) g / t n ∂area = …
    exact integral_add (integrable_div (by fun_prop)) (integrable_div (by fun_prop))
  map_smul' c g := by simp [mul_div_assoc, integral_const_mul]

lemma I_C_mul (c g) : I (C c * g) = c * I g := by rw [C_mul', map_smul, smul_eq_mul]

lemma I_nonneg {g : ℝ[X]} (h : ∀ s ∈ Icc 0 1, 0 ≤ g.eval s) : 0 ≤ I g :=
  integral_nonneg fun n => div_nonneg (h _ (t_mem n)) (t_mem n).1

lemma I_one : 0 < I 1 := by
  refine lt_of_lt_of_le (b := ∫ _, 1 ∂area) ?_
    (integral_mono_ae (integrable_const _) (integrable_div (by fun_prop)) ?_)
  --> ⊢ 0 < ∫ (x : Pair), 1 ∂area
  · simp [Measure.real, Measure.pi_univ]
    --> ⊢ 0 < (3 * (ENNReal.ofReal (Real.pi * 4 / 3)).toReal) ^ 2
    rw [ENNReal.toReal_ofReal] <;> positivity
  --> ⊢ (fun x => 1) ≤ᵐ[area] fun n => eval (t n) 1 / t n
  · filter_upwards [t_pos] with n hn
    --> n : Pair;  hn : 0 < t n  ⊢ 1 ≤ eval (t n) 1 / t n
    simpa [one_le_inv₀ hn] using (t_mem n).2

lemma I_derivative (g : ℝ[X]) : I (derivative (X * (1 - X) * g)) = 0 := by
  have h := parts_ratio (F := fun _ => -1) (fun _ => contDiffAt_const) g (f := 1 + X)
    (fun s hs => by simp; linarith [hs.1]) 0
  --> h : ∫ (n : Pair), (eval (t n) g / eval (t n) (1 + X) * toward 0 (fun x => -1) n - eval (t n) (derivative (p * g) * (1 + X) - p * g * derivative (1 + X)) / eval (t n) (1 + X) ^ 2 * -1) / t n ∂area = 0
  refine Eq.trans (congrArg (integral area) (funext fun n => ?_)) h
  --> n : Pair
  --> ⊢ eval (t n) (derivative (X * (1 - X) * g)) / t n = (eval (t n) g / eval (t n) (1 + X) * toward 0 (fun x => -1) n - eval (t n) (derivative (p * g) * (1 + X) - p * g * derivative (1 + X)) / eval (t n) (1 + X) ^ 2 * -1) / t n
  have : 1 + t n ≠ 0 := by linarith [(t_mem n).1]
  congr 1
  --> ⊢ eval (t n) (derivative (X * (1 - X) * g)) = eval (t n) g / eval (t n) (1 + X) * toward 0 (fun x => -1) n - eval (t n) (derivative (p * g) * (1 + X) - p * g * derivative (1 + X)) / eval (t n) (1 + X) ^ 2 * -1
  simp [toward, p]; field_simp; /-> ⊢ ((1 - t n + -t n) * eval (t n) g + t n * (1 - t n) * eval (t n) (derivative g)) * (1 + t n) ^ 2 = (eval (t n) g * (1 - t n ^ 2 + -(t n ^ 2 * (1 + 1))) + t n * eval (t n) (derivative g) * (1 - t n ^ 2)) * (1 + t n) - t n * eval (t n) g * (1 - t n ^ 2) -/ ring

/-- **Upper bound.** The trial function `f(t)` is a limit of smooth ones. -/
theorem ritz (hR : 0 < radius) {E : ℝ} (hE : Claim E) (f : ℝ[X]) :
    0 ≤ I (2 * p * derivative f ^ 2 + (C (4 * radius) - C (8 * radius ^ 2 * E) * X) * f ^ 2) := by
  have h := soft_limit (fun n ε s r => 2 * p.eval (t n) * ((1 - ε) * r * (derivative f).eval s) ^ 2 +
    (4 * radius - 8 * radius ^ 2 * E * t n) * f.eval s ^ 2) fun q _ => Continuous.continuousAt (by fun_prop)
  --> h : Tendsto (fun ε => ∫ (n : Pair), (2 * eval (t n) p * ((1 - ε) * (t n / soft ε (pt n)) * eval (soft ε (pt n)) (derivative f)) ^ 2 + (4 * radius - 8 * radius ^ 2 * E * t n) * eval (soft ε (pt n)) f ^ 2) / t n ∂area) (𝓝[>] 0) (𝓝 (∫ (n : Pair), (2 * eval (t n) p * ((1 - 0) * 1 * eval (t n) (derivative f)) ^ 2 + (4 * radius - 8 * radius ^ 2 * E * t n) * eval (t n) f ^ 2) / t n ∂area))
  refine (ge_of_tendsto h ?_).trans_eq (congrArg (integral area) (funext fun n => by simp))
  --> ⊢ ∀ᶠ (c : ℝ) in 𝓝[>] 0, 0 ≤ ∫ (n : Pair), (2 * eval (t n) p * ((1 - c) * (t n / soft c (pt n)) * eval (soft c (pt n)) (derivative f)) ^ 2 + (4 * radius - 8 * radius ^ 2 * E * t n) * eval (soft c (pt n)) f ^ 2) / t n ∂area
  filter_upwards [Ioo_mem_nhdsGT one_pos] with ε hε
  --> ε : ℝ;  hε : ε ∈ Ioo 0 1
  --> ⊢ 0 ≤ ∫ (n : Pair), (2 * eval (t n) p * ((1 - ε) * (t n / soft ε (pt n)) * eval (soft ε (pt n)) (derivative f)) ^ 2 + … * eval (soft ε (pt n)) f ^ 2) / t n ∂area
  refine ((claim_iff hR E).1 hE (fun x => f.eval (soft ε x))
    ((contDiff_eval f).comp (soft_smooth hε))).trans_eq (congrArg (integral area) (funext fun n => ?_))
  --> n : Pair
  --> ⊢ (4 * t n * (gradSq 0 (fun x => eval (soft ε x) f) n + gradSq 1 (fun x => eval (soft ε x) f) n) + …) / t n = (2 * eval (t n) p * ((1 - ε) * (t n / soft ε (pt n)) * eval (soft ε (pt n)) (derivative f)) ^ 2 + (4 * radius - 8 * radius ^ 2 * E * t n) * eval (soft ε (pt n)) f ^ 2) / t n
  have hd (i k) := soft_deriv hε (f.hasDerivAt (soft ε (pt n))) i (EuclideanSpace.single k 1)
  --> hd : ∀ (i : Fin 2) (k : Fin 3), (fderiv ℝ (fun x => eval (soft ε x) f) (pt n)) (Pi.single i (EuclideanSpace.single k 1 - ⟪pt n i, EuclideanSpace.single k 1⟫ • pt n i)) = -eval (soft ε (pt n)) (derivative f) * (1 - ε) / (4 * soft ε (pt n)) * (⟪pt n (i + 1), EuclideanSpace.single k 1⟫ - (1 - 2 * t n ^ 2) * ⟪pt n i, EuclideanSpace.single k 1⟫)
  simp only [EuclideanSpace.inner_single_right, one_mul, conj_trivial] at hd
  --> hd : ∀ (i : Fin 2) (k : Fin 3), … (Pi.single i (EuclideanSpace.single k 1 - (pt n i).ofLp k • pt n i)) = … * ((pt n (i + 1)).ofLp k - (1 - 2 * t n ^ 2) * (pt n i).ofLp k)
  simp only [gradSq, hd, mul_pow _ (_ - _), ← Finset.mul_sum, sum_toward_sq]
  --> ⊢ (4 * t n * ((-eval (soft ε (pt n)) (derivative f) * (1 - ε) / (4 * soft ε (pt n))) ^ 2 * (4 * t n ^ 2 * (1 - t n ^ 2)) + (-eval (soft ε (pt n)) (derivative f) * (1 - ε) / (4 * soft ε (pt n))) ^ 2 * (4 * t n ^ 2 * (1 - t n ^ 2))) + …) / t n = …
  simp [p]; /-> ⊢ (4 * t n * ((-(eval (soft ε (pt n)) (derivative f) * (1 - ε)) / (4 * soft ε (pt n))) ^ 2 * (4 * t n ^ 2 * (1 - t n ^ 2)) + (-(eval (soft ε (pt n)) (derivative f) * (1 - ε)) / (4 * soft ε (pt n))) ^ 2 * (4 * t n ^ 2 * (1 - t n ^ 2))) + …) / t n = (2 * (t n * (1 - t n ^ 2)) * … + …) / t n -/ ring

end Spherium
end

/-! ## Part 2. One continued fraction gives both bounds

`L` has three terms in the Legendre polynomials of `2t - 1`. So the continued fraction
`eₙ = bₙ - aₙ₊₁² / eₙ₊₁` gives a polynomial `f` with `L f = e₀ + (a remainder that tends to 0)`. -/

noncomputable section
namespace Spherium
open Set Filter Topology Polynomial

/-- The Legendre polynomials on `[0, 1]`. -/
def P : ℕ → ℝ[X]
  | 0 => 1
  | n + 1 => (2 * X - 1) * P n - C ((n + 1 : ℝ)⁻¹) * (2 * (X * (1 - X) * derivative (P n)))

lemma P_up (n : ℕ) :
    (n + 1 : ℝ[X]) * P (n + 1) =
      (n + 1 : ℝ[X]) * (2 * X - 1) * P n - 2 * (X * (1 - X) * derivative (P n)) := by
  have h : C (n + 1 : ℝ) * C ((n + 1 : ℝ)⁻¹) = 1 := by
    rw [← C_mul, mul_inv_cancel₀ (by positivity), C_1]
  rw [C_add, C_1, map_natCast] at h
  --> h : (↑n + 1) * C (↑n + 1)⁻¹ = 1
  rw [P]; /-> ⊢ (↑n + 1) * ((2 * X - 1) * P n - C (↑n + 1)⁻¹ * (2 * (X * (1 - X) * derivative (P n)))) = … -/ linear_combination (-2 * (X * (1 - X) * derivative (P n))) * h

lemma P_ode (n : ℕ) : derivative (X * (1 - X) * derivative (P n)) = -(n * (n + 1) : ℝ[X]) * P n ∧
    (n : ℝ[X]) * P (n - 1) = (n : ℝ[X]) * (2 * X - 1) * P n + 2 * (X * (1 - X) * derivative (P n)) := by
  induction n with
  --> ⊢ derivative (X * (1 - X) * derivative (P 0)) = -(↑0 * (↑0 + 1)) * P 0 ∧ ↑0 * P (0 - 1) = ↑0 * (2 * X - 1) * P 0 + 2 * (X * (1 - X) * derivative (P 0))
  | zero => simp [P]
  | succ n ih =>
    --> ih : derivative (X * (1 - X) * derivative (P n)) = -(↑n * (↑n + 1)) * P n ∧ ↑n * P (n - 1) = ↑n * (2 * X - 1) * P n + 2 * (X * (1 - X) * derivative (P n))
    --> ⊢ derivative (X * (1 - X) * derivative (P (n + 1))) = -(↑(n + 1) * (↑(n + 1) + 1)) * P (n + 1) ∧ ↑(n + 1) * P (n + 1 - 1) = ↑(n + 1) * (2 * X - 1) * P (n + 1) + 2 * (X * (1 - X) * derivative (P (n + 1)))
    have hu := P_up n
    --> hu : (↑n + 1) * P (n + 1) = (↑n + 1) * (2 * X - 1) * P n - 2 * (X * (1 - X) * derivative (P n))
    have hd := congrArg derivative hu
    --> hd : derivative ((↑n + 1) * P (n + 1)) = derivative ((↑n + 1) * (2 * X - 1) * P n - 2 * (X * (1 - X) * derivative (P n)))
    have h := ih.1
    --> h : derivative (X * (1 - X) * derivative (P n)) = -(↑n * (↑n + 1)) * P n
    have h1 : derivative (P (n + 1)) = (2 * X - 1) * derivative (P n) + 2 * (n + 1 : ℝ[X]) * P n := by
      apply mul_left_cancel₀ (Nat.cast_add_one_ne_zero n)
      --> ⊢ (↑n + 1) * derivative (P (n + 1)) = (↑n + 1) * ((2 * X - 1) * derivative (P n) + 2 * (↑n + 1) * P n)
      simp at hd h; /-> hd : (↑n + 1) * derivative (P (n + 1)) = (↑n + 1) * 2 * P n + (↑n + 1) * (2 * X - 1) * derivative (P n) - 2 * ((1 - X + -X) * derivative (P n) + X * (1 - X) * derivative (derivative (P n)));  h : (1 - X + -X) * derivative (P n) + X * (1 - X) * derivative (derivative (P n)) = -(↑n * (↑n + 1) * P n) -/ linear_combination hd - 2 * h
    have h2 : (n + 1 : ℝ[X]) * P n =
        (n + 1 : ℝ[X]) * (2 * X - 1) * P (n + 1) + 2 * (X * (1 - X) * derivative (P (n + 1))) := by
      rw [h1]; /-> ⊢ (↑n + 1) * P n = (↑n + 1) * (2 * X - 1) * P (n + 1) + 2 * (X * (1 - X) * ((2 * X - 1) * derivative (P n) + 2 * (↑n + 1) * P n)) -/ linear_combination (1 - 2 * X) * hu
    refine ⟨?_, by simpa using h2⟩
    --> ⊢ derivative (X * (1 - X) * derivative (P (n + 1))) = -(↑(n + 1) * (↑(n + 1) + 1)) * P (n + 1)
    have h3 := congrArg derivative h2
    --> h3 : derivative ((↑n + 1) * P n) = derivative ((↑n + 1) * (2 * X - 1) * P (n + 1) + 2 * (X * (1 - X) * derivative (P (n + 1))))
    simp at h3 ⊢
    --> h3 : (↑n + 1) * derivative (P n) = (↑n + 1) * 2 * P (n + 1) + (↑n + 1) * (2 * X - 1) * derivative (P (n + 1)) + 2 * ((1 - X + -X) * derivative (P (n + 1)) + X * (1 - X) * derivative (derivative (P (n + 1))))
    --> ⊢ (1 - X + -X) * derivative (P (n + 1)) + X * (1 - X) * derivative (derivative (P (n + 1))) = -((↑n + 1) * (↑n + 1 + 1) * P (n + 1))
    apply mul_left_cancel₀ (two_ne_zero (α := ℝ[X]))
    --> ⊢ 2 * (… + …) = 2 * …
    linear_combination -h3 - (n + 1 : ℝ[X]) * (2 * X - 1) * h1 + 2 * (n + 1 : ℝ[X]) * hu

lemma P_bound {s : ℝ} (hs : s ∈ Icc 0 1) (n : ℕ) : |(P n).eval s| ≤ 3 ^ n := by
  induction n using Nat.twoStepInduction with
  --> ⊢ |eval s (P 0)| ≤ 3 ^ 0
  | zero => simp [P]
  --> ⊢ |eval s (P 1)| ≤ 3 ^ 1
  | one => simp [P, abs_le]; /-> ⊢ 1 ≤ 2 * s + 3 ∧ 2 * s ≤ 3 + 1 -/ constructor <;> linarith [hs.1, hs.2]
  | more n h0 h1 =>
    --> h0 : |eval s (P n)| ≤ 3 ^ n;  h1 : |eval s (P (n + 1))| ≤ 3 ^ (n + 1)
    --> ⊢ |eval s (P (n + 2))| ≤ 3 ^ (n + 2)
    have h := congrArg (eval s) (congrArg₂ (· + ·) (P_up (n + 1)) (P_ode (n + 1)).2)
    --> h : eval s ((↑(n + 1) + 1) * P (n + 1 + 1) + ↑(n + 1) * P (n + 1 - 1)) = eval s ((↑(n + 1) + 1) * (2 * X - 1) * P (n + 1) - 2 * (X * (1 - X) * derivative (P (n + 1))) + (↑(n + 1) * (2 * X - 1) * P (n + 1) + 2 * (X * (1 - X) * derivative (P (n + 1)))))
    have h2 : |(2 * s - 1) * (P (n + 1)).eval s| ≤ 3 ^ (n + 1) := by
      rw [abs_mul]
      --> ⊢ |2 * s - 1| * |eval s (P (n + 1))| ≤ 3 ^ (n + 1)
      exact (mul_le_of_le_one_left (abs_nonneg _)
        (abs_le.2 ⟨by linarith [hs.1], by linarith [hs.2]⟩)).trans h1
    simp at h
    --> h : (↑n + 1 + 1) * eval s (P (n + 1 + 1)) + (↑n + 1) * eval s (P n) = (↑n + 1 + 1) * (2 * s - 1) * eval s (P (n + 1)) + (↑n + 1) * (2 * s - 1) * eval s (P (n + 1))
    have hn := n.cast_nonneg (α := ℝ)
    --> hn : 0 ≤ ↑n
    have h3 : (0 : ℝ) < 3 ^ n := by positivity
    simp only [abs_le, pow_succ] at h0 h2 ⊢
    --> h0 : -3 ^ n ≤ eval s (P n) ∧ eval s (P n) ≤ 3 ^ n
    --> h2 : -(3 ^ n * 3) ≤ (2 * s - 1) * eval s (P (n + 1)) ∧ (2 * s - 1) * eval s (P (n + 1)) ≤ 3 ^ n * 3
    --> ⊢ -(3 ^ n * 3 * 3) ≤ eval s (P (n + 2)) ∧ eval s (P (n + 2)) ≤ 3 ^ n * 3 * 3
    constructor <;> nlinarith [h0.1, h0.2, h2.1, h2.2]

lemma P_orthogonal {m n : ℕ} (h : m < n) : I (P m * P n) = 0 := by
  have h0 := I_derivative (derivative (P m) * P n - P m * derivative (P n))
  --> h0 : I (derivative (X * (1 - X) * (derivative (P m) * P n - P m * derivative (P n)))) = 0
  have hm := (P_ode m).1; have hn := (P_ode n).1
  --> hm : derivative (X * (1 - X) * derivative (P m)) = -(↑m * (↑m + 1)) * P m
  --> hn : derivative (X * (1 - X) * derivative (P n)) = -(↑n * (↑n + 1)) * P n
  rw [show derivative (X * (1 - X) * (derivative (P m) * P n - P m * derivative (P n))) =
    C ((n - m) * (n + m + 1) : ℝ) * (P m * P n) by
      simp at hm hn ⊢; linear_combination P n * hm - P m * hn, I_C_mul] at h0
  --> h0 : (↑n - ↑m) * (↑n + ↑m + 1) * I (P m * P n) = 0
  exact (mul_eq_zero.1 h0).resolve_left
    (mul_ne_zero (sub_ne_zero.2 (mod_cast h.ne')) (by positivity))

def a (l : ℝ) (n : ℕ) : ℝ := n * (n ^ 2 - 1 - l)
def b (ρ l : ℝ) (n : ℕ) : ℝ := (2 * n + 1) * (3 * n * (n + 1) + ρ - l)

/-- The key identity. -/
lemma L_P (ρ l c : ℝ) (n : ℕ) : L ρ l (C ((2 * n + 1) * c) * P n) =
    C c * (C (a l n) * P (n - 1) + C (b ρ l n) * P n + C (a l (n + 1)) * P (n + 1)) := by
  obtain ⟨h1, h2⟩ := P_ode n
  --> h1 : derivative (X * (1 - X) * derivative (P n)) = -(↑n * (↑n + 1)) * P n
  --> h2 : ↑n * P (n - 1) = ↑n * (2 * X - 1) * P n + 2 * (X * (1 - X) * derivative (P n))
  simp [L, p, a, b, C_ofNat] at h1 ⊢
  --> h1 : (1 - X + -X) * derivative (P n) + X * (1 - X) * derivative (derivative (P n)) = -(↑n * (↑n + 1) * P n)
  --> ⊢ -(2 * ((1 - X ^ 2 + -(X * ((1 + 1) * X))) * ((2 * ↑n + 1) * C c * derivative (P n)) + X * (1 - X ^ 2) * ((2 * ↑n + 1) * C c * derivative (derivative (P n))))) + (C ρ - 2 * C l * X) * ((2 * ↑n + 1) * C c * P n) = C c * (↑n * (↑n ^ 2 - 1 - C l) * P (n - 1) + (2 * ↑n + 1) * (3 * ↑n * (↑n + 1) + C ρ - C l) * P n + (↑n + 1) * ((↑n + 1) ^ 2 - 1 - C l) * P (n + 1))
  linear_combination C c * (-2 * (2 * n + 1 : ℝ[X]) * (1 + X) * h1 -
    ((n : ℝ[X]) ^ 2 - 1 - C l) * h2 - ((n + 1 : ℝ[X]) ^ 2 - 1 - C l) * P_up n)

/-- The continued fraction, cut off at `e M = b M` (since division by zero gives zero). -/
def e (ρ l : ℝ) (M n : ℕ) : ℝ :=
  if n ≤ M then b ρ l n - a l (n + 1) ^ 2 / e ρ l M (n + 1) else 0
termination_by M + 1 - n

def coef (ρ l : ℝ) (M : ℕ) : ℕ → ℝ
  | 0 => 1
  | n + 1 => -a l (n + 1) / e ρ l M (n + 1) * coef ρ l M n

def trial (ρ l : ℝ) (M : ℕ) : ℝ[X] :=
  ∑ n ∈ Finset.range (M + 1), C ((2 * n + 1) * coef ρ l M n) * P n

variable {ρ l : ℝ} {M n : ℕ}

lemma e_eq (h : n ≤ M) : e ρ l M n = b ρ l n - a l (n + 1) ^ 2 / e ρ l M (n + 1) := by
  rw [e, if_pos h]
@[simp] lemma e_end : e ρ l M (M + 1) = 0 := by rw [e]; /-> ⊢ (if M + 1 ≤ M then b ρ l (M + 1) - a l (M + 1 + 1) ^ 2 / e ρ l M (M + 1 + 1) else 0) = 0 -/ simp
lemma e_last : e ρ l M M = b ρ l M := by rw [e_eq le_rfl]; /-> ⊢ b ρ l M - a l (M + 1) ^ 2 / e ρ l M (M + 1) = b ρ l M -/ simp

/-- All the denominators are positive. -/
def Positive (ρ l : ℝ) (M : ℕ) := ∀ n < M, 0 < e ρ l M (n + 1)

lemma L_trial (h : Positive ρ l M) :
    L ρ l (trial ρ l M) = C (e ρ l M 0) + C (a l (M + 1) * coef ρ l M M) * P (M + 1) := by
  have key : ∀ k ≤ M, L ρ l (∑ n ∈ Finset.range (k + 1), C ((2 * n + 1) * coef ρ l M n) * P n) =
      C (e ρ l M 0) + C (a l (k + 1) * coef ρ l M k) * P (k + 1) -
        C (a l (k + 1) * coef ρ l M (k + 1)) * P k := by
    intro k hk
    --> k : ℕ;  hk : k ≤ M
    --> ⊢ … = C (e ρ l M 0) + C (a l (k + 1) * coef ρ l M k) * P (k + 1) - C (a l (k + 1) * coef ρ l M (k + 1)) * P k
    induction k with
    | zero =>
      --> hk : 0 ≤ M
      --> ⊢ L ρ l (∑ n ∈ Finset.range (0 + 1), …) = C (e ρ l M 0) + C (a l (0 + 1) * coef ρ l M 0) * P (0 + 1) - C (a l (0 + 1) * coef ρ l M (0 + 1)) * P 0
      rw [Finset.sum_range_one, L_P, e_eq hk]
      --> ⊢ C (coef ρ l M 0) * (C (a l 0) * P (0 - 1) + C (b ρ l 0) * P 0 + C (a l (0 + 1)) * P (0 + 1)) = C (b ρ l 0 - a l (0 + 1) ^ 2 / e ρ l M (0 + 1)) + … - …
      refine Polynomial.funext fun s => ?_
      --> s : ℝ  ⊢ eval s (C (coef ρ l M 0) * …) = eval s (… - …)
      simp [coef, show a l 0 = 0 by simp [a], show P 0 = 1 from rfl]; /-> ⊢ b ρ l 0 + a l 1 * eval s (P 1) = b ρ l 0 - a l 1 ^ 2 / e ρ l M 1 + a l 1 * eval s (P 1) - a l 1 * (-a l 1 / e ρ l M 1) -/ ring
    | succ k ih =>
      --> ih : k ≤ M → L ρ l (∑ n ∈ Finset.range (k + 1), C ((2 * ↑n + 1) * coef ρ l M n) * P n) = C (e ρ l M 0) + C (a l (k + 1) * coef ρ l M k) * P (k + 1) - C (a l (k + 1) * coef ρ l M (k + 1)) * P k
      --> hk : k + 1 ≤ M
      --> ⊢ L ρ l (∑ n ∈ Finset.range (k + 1 + 1), …) = C (e ρ l M 0) + C (a l (k + 1 + 1) * coef ρ l M (k + 1)) * P (k + 1 + 1) - C (a l (k + 1 + 1) * coef ρ l M (k + 1 + 1)) * P (k + 1)
      have hL (f g) : L ρ l (f + g) = L ρ l f + L ρ l g := by simp [L]; /-> ⊢ -(2 * (derivative p * (derivative f + derivative g) + p * (derivative (derivative f) + derivative (derivative g)))) + (C ρ - 2 * C l * X) * (f + g) = -(2 * (derivative p * derivative f + p * derivative (derivative f))) + (C ρ - 2 * C l * X) * f + (-(2 * (derivative p * derivative g + p * derivative (derivative g))) + (C ρ - 2 * C l * X) * g) -/ ring
      have := (h k hk).ne'
      --> this : e ρ l M (k + 1) ≠ 0
      rw [Finset.sum_range_succ, hL, ih (by omega), L_P, ← eq_sub_iff_add_eq.1 (e_eq hk)]
      --> ⊢ C (e ρ l M 0) + C (a l (k + 1) * coef ρ l M k) * P (k + 1) - C (a l (k + 1) * coef ρ l M (k + 1)) * P k + C (coef ρ l M (k + 1)) * (C (a l (k + 1)) * P (k + 1 - 1) + C (e ρ l M (k + 1) + a l (k + 1 + 1) ^ 2 / e ρ l M (k + 1 + 1)) * P (k + 1) + C (a l (k + 1 + 1)) * P (k + 1 + 1)) = …
      refine Polynomial.funext fun s => ?_
      --> s : ℝ  ⊢ eval s (… + …) = eval s (… - …)
      simp [coef]; field_simp; ring
  simpa [trial, coef] using key M le_rfl

/-- More repulsion raises every level of the fraction. -/
lemma e_mono (h : Positive ρ l M) {κ : ℝ} (hκ : 0 ≤ κ) (hn : n ≤ M) :
    e ρ l M n + κ ≤ e (ρ + κ) l M n := by
  have hb (n : ℕ) : b ρ l n + κ ≤ b (ρ + κ) l n := by
    unfold b; /-> ⊢ (2 * ↑n + 1) * (3 * ↑n * (↑n + 1) + ρ - l) + κ ≤ (2 * ↑n + 1) * (3 * ↑n * (↑n + 1) + (ρ + κ) - l) -/ nlinarith [mul_nonneg n.cast_nonneg hκ]
  induction hn using Nat.decreasingInduction with
  --> ⊢ e ρ l M M + κ ≤ e (ρ + κ) l M M
  | self => simpa only [e_last] using hb M
  | of_succ k hk ih =>
    --> k : ℕ;  hk : k < M;  ih : e ρ l M (k + 1) + κ ≤ e (ρ + κ) l M (k + 1)
    --> ⊢ e ρ l M k + κ ≤ e (ρ + κ) l M k
    rw [e_eq hk.le, e_eq hk.le]
    --> ⊢ b ρ l k - a l (k + 1) ^ 2 / e ρ l M (k + 1) + κ ≤ b (ρ + κ) l k - a l (k + 1) ^ 2 / e (ρ + κ) l M (k + 1)
    linarith [hb k, div_le_div_of_nonneg_left (sq_nonneg (a l (k + 1))) (h k hk)
      (le_of_add_le_of_nonneg_left ih hκ)]

lemma Positive.mono (h : Positive ρ l M) {κ : ℝ} (hκ : 0 ≤ κ) : Positive (ρ + κ) l M :=
  fun n hn => by linarith [h n hn, e_mono (n := n + 1) h hκ hn]

lemma abs_coef (h : 0 < e ρ l M (n + 1)) :
    |coef ρ l M (n + 1)| = |a l (n + 1)| / e ρ l M (n + 1) * |coef ρ l M n| := by
  rw [coef, abs_mul, abs_div, abs_neg, abs_of_pos h]

lemma coef_mono (h : Positive ρ l M) {κ : ℝ} (hκ : 0 ≤ κ) (hn : n ≤ M) :
    |coef (ρ + κ) l M n| ≤ |coef ρ l M n| := by
  induction n with
  --> hn : 0 ≤ M  ⊢ |coef (ρ + κ) l M 0| ≤ |coef ρ l M 0|
  | zero => rfl
  | succ n ih =>
    --> ih : n ≤ M → |coef (ρ + κ) l M n| ≤ |coef ρ l M n|;  hn : n + 1 ≤ M
    --> ⊢ |coef (ρ + κ) l M (n + 1)| ≤ |coef ρ l M (n + 1)|
    have := h n hn
    --> this : 0 < e ρ l M (n + 1)
    rw [abs_coef this, abs_coef (h.mono hκ n hn)]
    --> ⊢ |a l (n + 1)| / e (ρ + κ) l M (n + 1) * |coef (ρ + κ) l M n| ≤ |a l (n + 1)| / e ρ l M (n + 1) * |coef ρ l M n|
    gcongr _ / ?_ * ?_
    --> ⊢ e ρ l M (n + 1) ≤ e (ρ + κ) l M (n + 1)
    exacts [le_of_add_le_of_nonneg_left (e_mono h hκ hn) hκ, ih (by omega)]

/-- Where a nonnegative function touches zero, `L f ≤ 0`. -/
lemma touch {f : ℝ[X]} (hf : ∀ s ∈ Icc 0 1, 0 ≤ f.eval s) {s : ℝ} (hs : s ∈ Icc 0 1)
    (h : f.eval s = 0) : (L ρ l f).eval s ≤ 0 := by
  have cl (g : ℝ[X]) {x y : ℝ} (hxy : x < y) (h : ∀ s ∈ Ioo x y, 0 ≤ g.eval s) :
      ∀ s ∈ Icc x y, 0 ≤ g.eval s := by
    rw [← closure_Ioo hxy.ne]
    --> ⊢ ∀ s ∈ closure (Ioo x y), 0 ≤ eval s g
    exact closure_minimal (t := {s | 0 ≤ g.eval s}) h (isClosed_le continuous_const g.continuous)
  obtain ⟨g, rfl⟩ := dvd_iff_isRoot.2 h
  --> g : ℝ[X];  hf : ∀ s_1 ∈ Icc 0 1, 0 ≤ eval s_1 ((X - C s) * g);  h : eval s ((X - C s) * g) = 0
  --> ⊢ eval s (L ρ l ((X - C s) * g)) ≤ 0
  simp only [eval_mul, eval_sub, eval_X, eval_C] at hf
  --> hf : ∀ s_1 ∈ Icc 0 1, 0 ≤ (s_1 - s) * eval s_1 g
  have right (h1 : s < 1) := cl g h1 fun x hx =>
    nonneg_of_mul_nonneg_right (hf x ⟨hs.1.trans hx.1.le, hx.2.le⟩) (sub_pos.2 hx.1)
  --> right : s < 1 → ∀ s_1 ∈ Icc s 1, 0 ≤ eval s_1 g
  have left (h0 : 0 < s) : g.eval s ≤ 0 := by
    simpa using cl (-g) h0 (fun x hx => by
      --> x : ℝ;  hx : x ∈ Ioo 0 s  ⊢ 0 ≤ eval x (-g)
      simpa using nonpos_of_mul_nonneg_right (hf x ⟨hx.1.le, hx.2.le.trans hs.2⟩) (sub_neg.2 hx.2))
      s ⟨h0.le, le_rfl⟩
  obtain rfl | h0 := hs.1.eq_or_lt
  --> hs : 0 ∈ Icc 0 1;  h : eval 0 ((X - C 0) * g) = 0;  hf : ∀ s ∈ Icc 0 1, 0 ≤ (s - 0) * eval s g
  --> right : 0 < 1 → ∀ s ∈ Icc 0 1, 0 ≤ eval s g;  left : 0 < 0 → eval 0 g ≤ 0
  --> ⊢ eval 0 (L ρ l ((X - C 0) * g)) ≤ 0
  · simpa [L, p] using right one_pos 0 hs
  --> h0 : 0 < s
  obtain rfl | h1 := hs.2.eq_or_lt
  --> hs : 1 ∈ Icc 0 1;  h : eval 1 ((X - C 1) * g) = 0;  hf : ∀ s ∈ Icc 0 1, 0 ≤ (s - 1) * eval s g
  --> right : 1 < 1 → ∀ s ∈ Icc 1 1, 0 ≤ eval s g;  left : 0 < 1 → eval 1 g ≤ 0;  h0 : 0 < 1
  --> ⊢ eval 1 (L ρ l ((X - C 1) * g)) ≤ 0
  · simp [L, p]; /-> ⊢ 0 ≤ (-1 + -1) * eval 1 g -/ linarith [left h0]
  --> h1 : s < 1
  obtain ⟨k, rfl⟩ := dvd_iff_isRoot.2 ((left h0).antisymm (right h1 s ⟨le_rfl, h1.le⟩))
  --> k : ℝ[X];  h : eval s ((X - C s) * ((X - C s) * k)) = 0
  --> hf : ∀ s_1 ∈ Icc 0 1, 0 ≤ (s_1 - s) * eval s_1 ((X - C s) * k)
  --> right : s < 1 → ∀ s_1 ∈ Icc s 1, 0 ≤ eval s_1 ((X - C s) * k)
  --> left : 0 < s → eval s ((X - C s) * k) ≤ 0  ⊢ eval s (L ρ l ((X - C s) * ((X - C s) * k))) ≤ 0
  have hk := cl k h1 (fun x hx => nonneg_of_mul_nonneg_right
    (by simpa using right h1 x (Ioo_subset_Icc_self hx)) (sub_pos.2 hx.1)) s ⟨le_rfl, h1.le⟩
  --> hk : 0 ≤ eval s k
  have : 0 < 1 - s ^ 2 := by nlinarith
  simp [L, p]; /-> ⊢ 0 ≤ s * (1 - s ^ 2) * (eval s k + eval s k) -/ positivity

/-- `f` tends to 1 as the repulsion grows, and it can't touch zero on the way. So it is positive. -/
lemma trial_pos (h : Positive ρ l M)
    (hL : ∀ κ ≥ 0, ∀ s ∈ Icc 0 1, 0 < (L (ρ + κ) l (trial (ρ + κ) l M)).eval s) :
    ∀ s ∈ Icc 0 1, 0 < (trial ρ l M).eval s := by
  have he {n} (hn : n ≤ M) : Continuous fun κ : ℝ => e (ρ + |κ|) l M n := by
    induction hn using Nat.decreasingInduction with
    --> ⊢ Continuous fun κ => e (ρ + |κ|) l M M
    | self => simp only [e_last, b]; /-> ⊢ Continuous fun κ => (2 * ↑M + 1) * (3 * ↑M * (↑M + 1) + (ρ + |κ|) - l) -/ fun_prop
    | of_succ k hk ih =>
      --> k : ℕ;  hk : k < M;  ih : Continuous fun κ => e (ρ + |κ|) l M (k + 1)
      --> ⊢ Continuous fun κ => e (ρ + |κ|) l M k
      simp only [e_eq hk.le, b]
      --> ⊢ Continuous fun κ => (2 * ↑k + 1) * (3 * ↑k * (↑k + 1) + (ρ + |κ|) - l) - a l (k + 1) ^ 2 / e (ρ + |κ|) l M (k + 1)
      exact .sub (by fun_prop) (continuous_const.div ih fun κ => (h.mono (abs_nonneg κ) k hk).ne')
  have hc {n} (hn : n ≤ M) : (Continuous fun κ : ℝ => coef (ρ + |κ|) l M n) ∧
      Tendsto (fun κ : ℝ => coef (ρ + |κ|) l M n) atTop (𝓝 (0 ^ n)) := by
    induction n with
    --> hn : 0 ≤ M
    --> ⊢ (Continuous fun κ => coef (ρ + |κ|) l M 0) ∧ Tendsto (fun κ => coef (ρ + |κ|) l M 0) atTop (𝓝 (0 ^ 0))
    | zero => simp [coef, continuous_const]
    | succ n ih =>
      --> ih : n ≤ M → (Continuous fun κ => coef (ρ + |κ|) l M n) ∧ Tendsto (fun κ => coef (ρ + |κ|) l M n) atTop (𝓝 (0 ^ n))
      --> hn : n + 1 ≤ M
      --> ⊢ (Continuous fun κ => coef (ρ + |κ|) l M (n + 1)) ∧ Tendsto (fun κ => coef (ρ + |κ|) l M (n + 1)) atTop (𝓝 (0 ^ (n + 1)))
      obtain ⟨h1, h2⟩ := ih (by omega)
      --> h1 : Continuous fun κ => coef (ρ + |κ|) l M n
      --> h2 : Tendsto (fun κ => coef (ρ + |κ|) l M n) atTop (𝓝 (0 ^ n))
      rw [pow_succ']
      --> ⊢ … ∧ Tendsto … atTop (𝓝 (0 * 0 ^ n))
      refine ⟨(continuous_const.div (he hn) fun κ => (h.mono (abs_nonneg κ) n hn).ne').mul h1,
        (tendsto_const_nhds.div_atTop (tendsto_atTop_mono (fun κ => ?_) tendsto_abs_atTop_atTop)).mul h2⟩
      --> κ : ℝ  ⊢ |κ| ≤ e (ρ + |κ|) l M (n + 1)
      linarith [e_mono h (abs_nonneg κ) hn, h n hn]
  let F (κ s : ℝ) := (trial (ρ + |κ|) l M).eval s
  have hF : Continuous ↿F := by
    change Continuous fun q : ℝ × ℝ => F q.1 q.2
    simp only [F, trial, eval_finsetSum, eval_mul, eval_C]
    --> ⊢ Continuous fun q => ∑ x ∈ Finset.range (M + 1), (2 * ↑x + 1) * coef (ρ + |q.1|) l M x * eval q.2 (P x)
    exact continuous_finsetSum _ fun n hn =>
      (continuous_const.mul (hc (Finset.mem_range_succ_iff.1 hn)).1.fst').mul (by fun_prop)
  have hmin (κ) := isCompact_Icc.exists_sInf_image_eq_and_le (nonempty_Icc.2 zero_le_one)
    (f := F κ) (Polynomial.continuousOn _)
  --> hmin : ∀ (κ : ℝ), ∃ x ∈ Icc 0 1, sInf (F κ '' Icc 0 1) = F κ x ∧ ∀ y ∈ Icc 0 1, F κ x ≤ F κ y
  obtain ⟨K, hK⟩ := ((tendsto_finsetSum (Finset.range M) fun n hn =>
    ((hc (n := n + 1) (Finset.mem_range.1 hn)).2.const_mul (2 * (n + 1 : ℕ) + 1 : ℝ)).abs.mul_const
      (3 ^ (n + 1))).eventually_lt_const (u := 1) (by simp)).exists
  --> K : ℝ;  hK : ∑ c ∈ Finset.range M, |(2 * ↑(c + 1) + 1) * coef (ρ + |K|) l M (c + 1)| * 3 ^ (c + 1) < 1
  intro s hs
  --> s : ℝ;  hs : s ∈ Icc 0 1
  by_contra! hneg
  --> hneg : eval s (trial ρ l M) ≤ 0  ⊢ False
  obtain ⟨κ, hκ⟩ := intermediate_value_univ 0 K (isCompact_Icc.continuous_sInf hF (K := Icc 0 1))
    (show 0 ∈ _ from by
      --> ⊢ 0 ∈ Icc (sInf (F 0 '' Icc 0 1)) (sInf (F K '' Icc 0 1))
      obtain ⟨x, -, h1, h2⟩ := hmin 0
      --> x : ℝ;  h1 : sInf (F 0 '' Icc 0 1) = F 0 x;  h2 : ∀ y ∈ Icc 0 1, F 0 x ≤ F 0 y
      obtain ⟨y, hy, h3, -⟩ := hmin K
      --> y : ℝ;  hy : y ∈ Icc 0 1;  h3 : sInf (F K '' Icc 0 1) = F K y
      refine ⟨h1.trans_le ((h2 s hs).trans (by simpa [F] using hneg)), le_of_le_of_eq ?_ h3.symm⟩
      --> ⊢ 0 ≤ F K y
      have := (abs_lt.1 (((Finset.abs_sum_le_sum_abs _ _).trans (Finset.sum_le_sum fun n _ =>
        (abs_mul _ _).trans_le (mul_le_mul_of_nonneg_left (P_bound hy (n + 1))
          (abs_nonneg _)))).trans_lt hK)).1
      --> this : -1 < ∑ i ∈ Finset.range M, (2 * ↑(i + 1) + 1) * coef (ρ + |K|) l M (i + 1) * eval y (P (i + 1))
      simp only [F, trial, eval_finsetSum, eval_mul, eval_C]
      --> ⊢ 0 ≤ ∑ x ∈ Finset.range (M + 1), (2 * ↑x + 1) * coef (ρ + |K|) l M x * eval y (P x)
      rw [Finset.sum_range_succ', show P 0 = 1 from rfl, show coef _ l M 0 = 1 from rfl]
      --> ⊢ 0 ≤ ∑ k ∈ Finset.range M, (2 * ↑(k + 1) + 1) * coef (ρ + |K|) l M (k + 1) * eval y (P (k + 1)) + (2 * ↑0 + 1) * 1 * eval y 1
      simp only [eval_one, Nat.cast_zero]; /-> ⊢ 0 ≤ … + (2 * 0 + 1) * 1 * 1 -/ linarith)
  --> κ : ℝ;  hκ : (fun x => sInf (F x '' Icc 0 1)) κ = 0
  obtain ⟨x, hx, h1, h2⟩ := hmin κ
  --> x : ℝ;  hx : x ∈ Icc 0 1;  h1 : sInf (F κ '' Icc 0 1) = F κ x;  h2 : ∀ y ∈ Icc 0 1, F κ x ≤ F κ y
  have h0 := h1.symm.trans hκ
  --> h0 : F κ x = 0
  exact (touch (fun y hy => h0.ge.trans (h2 y hy)) hx h0).not_gt (hL _ (abs_nonneg κ) x hx)

/-- Once `aₙ ≥ 0`, the fraction needs no arithmetic, because `bₙ ≥ 3 (aₙ + aₙ₊₁) + ρ`. -/
lemma a_tail (hn : 1 + l ≤ (n : ℝ) ^ 2) :
    0 ≤ a l n ∧ a l n ≤ a l (n + 1) ∧ 1 + l ≤ ((n + 1 : ℕ) : ℝ) ^ 2 := by
  have := n.cast_nonneg (α := ℝ)
  --> this : 0 ≤ ↑n
  unfold a; push_cast
  --> ⊢ 0 ≤ ↑n * (↑n ^ 2 - 1 - l) ∧ ↑n * (↑n ^ 2 - 1 - l) ≤ (↑n + 1) * ((↑n + 1) ^ 2 - 1 - l) ∧ 1 + l ≤ (↑n + 1) ^ 2
  exact ⟨by nlinarith, by nlinarith, by nlinarith⟩

lemma tail_step (hρ : 0 < ρ) (hl : 0 ≤ l) (hn : 1 + l ≤ (n : ℝ) ^ 2) {y : ℝ}
    (hy : 5.828 * a l (n + 1) < y) : 5.828 * a l n + ρ ≤ b ρ l n - a l (n + 1) ^ 2 / y := by
  obtain ⟨h0, h1, -⟩ := a_tail hn
  --> h0 : 0 ≤ a l n;  h1 : a l n ≤ a l (n + 1)
  have h2 : a l (n + 1) ^ 2 / y ≤ 0.172 * a l (n + 1) := by
    rw [div_le_iff₀ (by linarith)]; /-> ⊢ a l (n + 1) ^ 2 ≤ 0.172 * a l (n + 1) * y -/ nlinarith
  have h3 : 3 * (a l n + a l (n + 1)) + ρ ≤ b ρ l n := by
    have := n.cast_nonneg (α := ℝ)
    --> this : 0 ≤ ↑n
    unfold a b; push_cast; /-> ⊢ 3 * (↑n * (↑n ^ 2 - 1 - l) + (↑n + 1) * ((↑n + 1) ^ 2 - 1 - l)) + ρ ≤ (2 * ↑n + 1) * (3 * ↑n * (↑n + 1) + ρ - l) -/ nlinarith
  linarith

lemma tail (hρ : 0 < ρ) (hl : 0 ≤ l) (hM : n ≤ M) (hn : 1 + l ≤ (n : ℝ) ^ 2) :
    e ρ l M n ∈ Icc (5.828 * a l n + ρ) (b ρ l n) := by
  induction hM using Nat.decreasingInduction with
  | self =>
    --> hn : 1 + l ≤ ↑M ^ 2  ⊢ e ρ l M M ∈ Icc (5.828 * a l M + ρ) (b ρ l M)
    have := (a_tail (a_tail hn).2.2).1
    --> this : 0 ≤ a l (M + 1)
    rw [e_last]
    --> ⊢ b ρ l M ∈ Icc (5.828 * a l M + ρ) (b ρ l M)
    exact ⟨(tail_step hρ hl hn (lt_add_one _)).trans (sub_le_self _ (by positivity)), le_rfl⟩
  | of_succ k hk ih =>
    --> k : ℕ;  hk : k < M
    --> ih : 1 + l ≤ ↑(k + 1) ^ 2 → e ρ l M (k + 1) ∈ Icc (5.828 * a l (k + 1) + ρ) (b ρ l (k + 1))
    --> hn : 1 + l ≤ ↑k ^ 2  ⊢ e ρ l M k ∈ Icc (5.828 * a l k + ρ) (b ρ l k)
    obtain ⟨h0, h1, h2⟩ := a_tail hn
    --> h0 : 0 ≤ a l k;  h1 : a l k ≤ a l (k + 1);  h2 : 1 + l ≤ ↑(k + 1) ^ 2
    have := (ih h2).1
    --> this : 5.828 * a l (k + 1) + ρ ≤ e ρ l M (k + 1)
    rw [e_eq hk.le]
    --> ⊢ b ρ l k - a l (k + 1) ^ 2 / e ρ l M (k + 1) ∈ Icc (5.828 * a l k + ρ) (b ρ l k)
    exact ⟨tail_step hρ hl hn (by linarith), sub_le_self _ (div_nonneg (sq_nonneg _) (by linarith))⟩

lemma later {k : ℕ} (hn : 1 + l ≤ (n : ℝ) ^ 2) (h : n ≤ k) : 1 + l ≤ (k : ℝ) ^ 2 :=
  hn.trans (by gcongr)

/-- For all late cut-offs, `eₙ` lies in `[lo, hi]`, and the deeper levels stay away from zero. -/
structure Encloses (ρ l : ℝ) (n : ℕ) (lo hi : ℝ) : Prop where
  mem : ∀ᶠ M in atTop, e ρ l M n ∈ Icc lo hi
  pos : ∀ j ≥ n, ∃ δ > 0, ∀ᶠ M in atTop, δ ≤ e ρ l M (j + 1)

lemma Encloses.start (hρ : 0 < ρ) (hl : 0 ≤ l) (hn : 1 + l ≤ (n : ℝ) ^ 2) {lo hi : ℝ}
    (h : lo ≤ 5.828 * a l n + ρ ∧ b ρ l n ≤ hi) : Encloses ρ l n lo hi := by
  refine ⟨(eventually_ge_atTop n).mono fun M hM => Icc_subset_Icc h.1 h.2 (tail hρ hl hM hn),
    fun j hj => ⟨ρ, hρ, (eventually_ge_atTop (j + 1)).mono fun M hM => ?_⟩⟩
  --> j : ℕ;  hj : j ≥ n;  M : ℕ;  hM : j + 1 ≤ M  ⊢ ρ ≤ e ρ l M (j + 1)
  have h := later (k := j + 1) hn (by omega)
  --> h : 1 + l ≤ ↑(j + 1) ^ 2
  linarith [(tail hρ hl hM h).1, (a_tail h).1]

lemma Encloses.step {lo hi lo' hi' : ℝ} (h : Encloses ρ l (n + 1) lo hi) (h' : 0 < lo ∧
    lo' ≤ b ρ l n - a l (n + 1) ^ 2 / lo ∧ b ρ l n - a l (n + 1) ^ 2 / hi ≤ hi') :
    Encloses ρ l n lo' hi' := by
  obtain ⟨h0, h1, h2⟩ := h'
  --> h0 : 0 < lo;  h1 : lo' ≤ b ρ l n - a l (n + 1) ^ 2 / lo;  h2 : b ρ l n - a l (n + 1) ^ 2 / hi ≤ hi'
  refine ⟨?_, fun j hj => ?_⟩
  --> ⊢ ∀ᶠ (M : ℕ) in atTop, e ρ l M n ∈ Icc lo' hi'
  · filter_upwards [h.mem, eventually_ge_atTop n] with M ⟨h3, h4⟩ hM
    --> M : ℕ;  h3 : lo ≤ e ρ l M (n + 1);  h4 : e ρ l M (n + 1) ≤ hi;  hM : n ≤ M
    have := h0.trans_le h3
    --> this : 0 < e ρ l M (n + 1)
    rw [e_eq hM]
    --> ⊢ b ρ l n - a l (n + 1) ^ 2 / e ρ l M (n + 1) ∈ Icc lo' hi'
    exact ⟨h1.trans (by gcongr), le_trans (by gcongr) h2⟩
  --> j : ℕ;  hj : j ≥ n  ⊢ ∃ δ > 0, ∀ᶠ (M : ℕ) in atTop, δ ≤ e ρ l M (j + 1)
  obtain rfl | hj := eq_or_lt_of_le hj
  --> hj : n ≥ n  ⊢ ∃ δ > 0, ∀ᶠ (M : ℕ) in atTop, δ ≤ e ρ l M (n + 1)
  exacts [⟨lo, h0, h.mem.mono fun _ h => h.1⟩, h.pos j hj]

/-- The remainder in `L_trial` tends to zero, since the coefficients fall faster than `5⁻ⁿ`. -/
lemma Encloses.remainder (hρ : 0 < ρ) (hl : 0 ≤ l) {lo hi η : ℝ} (h : Encloses ρ l 0 lo hi)
    (hη : 0 < η) :
    ∀ᶠ M in atTop, Positive ρ l M ∧ |a l (M + 1)| * |coef ρ l M M| * 3 ^ (M + 1) < η := by
  obtain ⟨N, hN⟩ : ∃ N : ℕ, 1 + l ≤ (N : ℝ) ^ 2 :=
    (exists_nat_ge (1 + l)).imp fun N h => by nlinarith
  have head (n) : ∃ B, ∀ᶠ M in atTop, (∀ j < n, 0 < e ρ l M (j + 1)) ∧ |coef ρ l M n| ≤ B := by
    induction n with
    --> ⊢ ∃ B, ∀ᶠ (M : ℕ) in atTop, (∀ j < 0, 0 < e ρ l M (j + 1)) ∧ |coef ρ l M 0| ≤ B
    | zero => exact ⟨1, by simp [coef]⟩
    | succ n ih =>
      --> ih : ∃ B, ∀ᶠ (M : ℕ) in atTop, (∀ j < n, 0 < e ρ l M (j + 1)) ∧ |coef ρ l M n| ≤ B
      --> ⊢ ∃ B, ∀ᶠ (M : ℕ) in atTop, (∀ j < n + 1, 0 < e ρ l M (j + 1)) ∧ |coef ρ l M (n + 1)| ≤ B
      obtain ⟨B, hB⟩ := ih
      --> B : ℝ;  hB : ∀ᶠ (M : ℕ) in atTop, (∀ j < n, 0 < e ρ l M (j + 1)) ∧ |coef ρ l M n| ≤ B
      obtain ⟨δ, hδ, h⟩ := h.pos n n.zero_le
      --> δ : ℝ;  hδ : δ > 0;  h : ∀ᶠ (M : ℕ) in atTop, δ ≤ e ρ l M (n + 1)
      refine ⟨|a l (n + 1)| / δ * B, ?_⟩
      --> ⊢ ∀ᶠ (M : ℕ) in atTop, (∀ j < n + 1, 0 < e ρ l M (j + 1)) ∧ |coef ρ l M (n + 1)| ≤ |a l (n + 1)| / δ * B
      filter_upwards [hB, h] with M ⟨h1, h2⟩ h3
      --> M : ℕ;  h1 : ∀ j < n, 0 < e ρ l M (j + 1);  h2 : |coef ρ l M n| ≤ B;  h3 : δ ≤ e ρ l M (n + 1)
      exact ⟨Nat.forall_lt_succ_right.2 ⟨h1, hδ.trans_le h3⟩, by rw [abs_coef (hδ.trans_le h3)]; /-> ⊢ |a l (n + 1)| / e ρ l M (n + 1) * |coef ρ l M n| ≤ |a l (n + 1)| / δ * B -/ gcongr⟩
  obtain ⟨B, hB⟩ := head N
  --> B : ℝ;  hB : ∀ᶠ (M : ℕ) in atTop, (∀ j < N, 0 < e ρ l M (j + 1)) ∧ |coef ρ l M N| ≤ B
  have lim := (((tendsto_pow_const_mul_const_pow_of_lt_one 3 (r := 3 / 5) (by norm_num)
    (by norm_num)).comp (tendsto_add_atTop_nat 1)).const_mul (B * 5 ^ (N + 1))).eventually_lt_const
      (u := η) (by simpa)
  --> lim : ∀ᶠ (a : ℕ) in atTop, B * 5 ^ (N + 1) * ((fun n => ↑n ^ 3 * (3 / 5) ^ n) ∘ fun a => a + 1) a < η
  filter_upwards [hB, lim, eventually_ge_atTop N] with M ⟨h1, h2⟩ h3 hM
  --> M : ℕ;  h1 : ∀ j < N, 0 < e ρ l M (j + 1);  h2 : |coef ρ l M N| ≤ B
  --> h3 : B * 5 ^ (N + 1) * ((fun n => ↑n ^ 3 * (3 / 5) ^ n) ∘ fun a => a + 1) M < η;  hM : N ≤ M
  have far (j) (h : N ≤ j) (h' : j < M) :
      0 < e ρ l M (j + 1) ∧ |a l (j + 1)| / e ρ l M (j + 1) ≤ 1 / 5 := by
    have h := later (k := j + 1) hN (by omega)
    --> h : 1 + l ≤ ↑(j + 1) ^ 2
    have h0 := (a_tail h).1; have := (tail hρ hl h' h).1
    --> h0 : 0 ≤ a l (j + 1);  this : 5.828 * a l j.succ + ρ ≤ e ρ l M j.succ
    exact ⟨by linarith, by rw [abs_of_nonneg h0, div_le_iff₀ (by linarith)]; /-> ⊢ a l (j + 1) ≤ 1 / 5 * e ρ l M (j + 1) -/ linarith⟩
  refine ⟨fun j hj => (lt_or_ge j N).elim (h1 j) fun h => (far j h hj).1, lt_of_le_of_lt ?_ h3⟩
  --> ⊢ … ≤ B * 5 ^ (N + 1) * ((fun n => ↑n ^ 3 * (3 / 5) ^ n) ∘ fun a => a + 1) M
  have hc (j) (h : N ≤ j) (h' : j ≤ M) : |coef ρ l M j| ≤ B * 5 ^ N / 5 ^ j := by
    induction j, h using Nat.le_induction with
    --> h : Encloses ρ l 0 lo hi;  h' : N ≤ M  ⊢ |coef ρ l M N| ≤ B * 5 ^ N / 5 ^ N
    | base => simpa
    | succ j h ih =>
      --> ih : j ≤ M → |coef ρ l M j| ≤ B * 5 ^ N / 5 ^ j;  h' : j + 1 ≤ M
      --> ⊢ |coef ρ l M (j + 1)| ≤ B * 5 ^ N / 5 ^ (j + 1)
      rw [abs_coef (far j h h').1]
      --> ⊢ |a l (j + 1)| / e ρ l M (j + 1) * |coef ρ l M j| ≤ B * 5 ^ N / 5 ^ (j + 1)
      exact (mul_le_mul (far j h h').2 (ih (by omega)) (abs_nonneg _) (by norm_num)).trans_eq (by ring)
  have ha : |a l (M + 1)| ≤ ((M + 1 : ℕ) : ℝ) ^ 3 := by
    rw [abs_of_nonneg (a_tail (later hN (by omega))).1, a]
    --> ⊢ ↑(M + 1) * (↑(M + 1) ^ 2 - 1 - l) ≤ ↑(M + 1) ^ 3
    nlinarith [(M + 1).cast_nonneg (α := ℝ)]
  grw [ha, hc M hM le_rfl]
  --> ⊢ ↑(M + 1) ^ 3 * (B * 5 ^ N / 5 ^ M) * 3 ^ (M + 1) ≤ …
  apply le_of_eq; simp only [Function.comp, div_pow]; field_simp; /-> ⊢ B * 5 ^ N * 5 ^ (M + 1) = B * 5 ^ M * 5 ^ (N + 1) -/ ring

/-- **The theorem.** If `|e₀| < 4Rε` at the trial energy `E = l / 4R²`, then the ground-state energy
lies between `E / (1 + ε)` and `E / (1 - ε)`. -/
theorem both_bounds (hR : 0 < radius) (hl : 0 ≤ l) {lo hi ε E₁ E₂ : ℝ}
    (h : Encloses (4 * radius) l 0 lo hi) (hε : ε ∈ Icc 0 1)
    (hlo : 0 < lo + 4 * radius * ε) (hhi : hi < 4 * radius * ε)
    (h₁ : (1 + ε) * (4 * radius ^ 2 * E₁) ≤ l) (h₂ : l ≤ (1 - ε) * (4 * radius ^ 2 * E₂)) :
    Claim E₁ ∧ ¬Claim E₂ := by
  obtain ⟨M, ⟨hp, hr⟩, he⟩ := ((h.remainder (by positivity) hl hlo).and h.mem).exists
  --> M : ℕ;  he : e (4 * radius) l M 0 ∈ Icc lo hi;  hp : Positive (4 * radius) l M
  --> hr : |a l (M + 1)| * |coef (4 * radius) l M M| * 3 ^ (M + 1) < lo + 4 * radius * ε
  have hη : 0 ≤ 4 * radius * ε := by have := hε.1; /-> this : 0 ≤ ε -/ positivity
  constructor
  --> ⊢ Claim E₁
  · have super (κ) (hκ : κ ≥ 0) (s) (hs : s ∈ Icc (0 : ℝ) 1) :
        0 < (L (4 * radius + 4 * radius * ε + κ) l (trial (4 * radius + 4 * radius * ε + κ) l M)).eval s := by
      have h0 := add_nonneg hη hκ
      --> h0 : 0 ≤ 4 * radius * ε + κ
      rw [add_assoc, L_trial (hp.mono h0), eval_add, eval_mul, eval_C, eval_C]
      --> ⊢ 0 < e (4 * radius + (4 * radius * ε + κ)) l M 0 + a l (M + 1) * coef (4 * radius + (4 * radius * ε + κ)) l M M * eval s (P (M + 1))
      grw [← coef_mono hp h0 le_rfl, ← P_bound hs (M + 1), ← abs_mul, ← abs_mul] at hr
      --> hr : |a l (M + 1) * coef (4 * radius + (4 * radius * ε + κ)) l M M * eval s (P (M + 1))| < lo + 4 * radius * ε
      linarith [(abs_lt.1 hr).1, e_mono hp h0 M.zero_le, he.1]
    exact barta hR hε.1 h₁ (trial_pos (hp.mono hη) super) fun s hs => by
      --> s : ℝ;  hs : s ∈ Icc 0 1
      --> ⊢ 0 ≤ eval s (L (4 * radius + 4 * radius * ε) l (trial (4 * radius + 4 * radius * ε) l M))
      simpa using (super 0 le_rfl s hs).le
  --> ⊢ ¬Claim E₂
  · intro hE
    --> hE : Claim E₂  ⊢ False
    have hL := L_trial hp
    --> hL : L (4 * radius) l (trial (4 * radius) l M) = C (e (4 * radius) l M 0) + C (a l (M + 1) * coef (4 * radius) l M M) * P (M + 1)
    have h1 : I (trial (4 * radius) l M * P (M + 1)) = 0 := by
      rw [trial, Finset.sum_mul, map_sum]
      --> ⊢ ∑ x ∈ Finset.range (M + 1), I (C ((2 * ↑x + 1) * coef (4 * radius) l M x) * P x * P (M + 1)) = 0
      exact Finset.sum_eq_zero fun n hn => by
        --> n : ℕ;  hn : n ∈ Finset.range (M + 1)
        --> ⊢ I (C ((2 * ↑n + 1) * coef (4 * radius) l M n) * P n * P (M + 1)) = 0
        rw [mul_assoc, I_C_mul, P_orthogonal (Finset.mem_range.1 hn), mul_zero]
    have h2 : I (trial (4 * radius) l M) = I 1 := by
      have (n : ℕ) : I (P (n + 1)) = 0 := by
        simpa only [show P 0 = 1 from rfl, one_mul] using P_orthogonal n.add_one_pos
      simp only [trial, map_sum, I_C_mul]
      --> ⊢ ∑ x ∈ Finset.range (M + 1), (2 * ↑x + 1) * coef (4 * radius) l M x * I (P x) = I 1
      simp [Finset.sum_range_succ', this, coef, show P 0 = 1 from rfl]
    generalize trial (4 * radius) l M = f at *
    --> f : ℝ[X]
    --> hL : L (4 * radius) l f = C (e (4 * radius) l M 0) + C (a l (M + 1) * coef (4 * radius) l M M) * P (M + 1)
    --> h1 : I (f * P (M + 1)) = 0;  h2 : I f = I 1
    generalize a l (M + 1) * coef (4 * radius) l M M = r at hL
    --> r : ℝ;  hL : L (4 * radius) l f = C (e (4 * radius) l M 0) + C r * P (M + 1)
    have h3 := mul_nonneg (sub_nonneg.2 hε.2) (ritz hR hE f)
    --> h3 : 0 ≤ (1 - ε) * I (2 * p * derivative f ^ 2 + (C (4 * radius) - C (8 * radius ^ 2 * E₂) * X) * f ^ 2)
    have h5 := I_derivative ((1 + X) * f * derivative f)
    --> h5 : I (derivative (X * (1 - X) * ((1 + X) * f * derivative f))) = 0
    generalize hu : derivative (X * (1 - X) * (_ : ℝ[X])) = u at h5
    --> u : ℝ[X];  hu : derivative (X * (1 - X) * ((1 + X) * f * derivative f)) = u;  h5 : I u = 0
    generalize hv : 2 * p * _ + _ = v at h3
    --> v : ℝ[X];  hv : 2 * p * derivative f ^ 2 + (C (4 * radius) - C (8 * radius ^ 2 * E₂) * X) * f ^ 2 = v
    --> h3 : 0 ≤ (1 - ε) * I v
    have h4 := I_nonneg (g := (e (4 * radius) l M 0 - 8 * radius * ε) • f + r • (f * P (M + 1)) +
      (4 * radius * ε) • 1 + (2 : ℝ) • u - (1 - ε) • v) fun s hs => by
        --> s : ℝ;  hs : s ∈ Icc 0 1
        --> ⊢ 0 ≤ eval s ((e (4 * radius) l M 0 - 8 * radius * ε) • f + r • (f * P (M + 1)) + (4 * radius * ε) • 1 + 2 • u - (1 - ε) • v)
        subst hu hv
        --> h5 : I (derivative (X * (1 - X) * ((1 + X) * f * derivative f))) = 0
        --> h3 : 0 ≤ (1 - ε) * I (2 * p * derivative f ^ 2 + (C (4 * radius) - C (8 * radius ^ 2 * E₂) * X) * f ^ 2)
        --> ⊢ 0 ≤ eval s (… + 2 • derivative (X * (1 - X) * ((1 + X) * f * derivative f)) - (1 - ε) • (2 * p * derivative f ^ 2 + (C (4 * radius) - C (8 * radius ^ 2 * E₂) * X) * f ^ 2))
        have h := congrArg (eval s) hL
        --> h : eval s (L (4 * radius) l f) = eval s (C (e (4 * radius) l M 0) + C r * P (M + 1))
        have := hs.1
        --> this : 0 ≤ s
        have hk := mul_nonneg hε.1 (sub_nonneg.2 (pow_le_one₀ (n := 2) hs.1 hs.2))
        --> hk : 0 ≤ ε * (1 - s ^ 2)
        simp [L, p, -sub_nonneg] at h ⊢
        --> h : -(2 * ((1 - s ^ 2 + -(s * ((1 + 1) * s))) * eval s (derivative f) + s * (1 - s ^ 2) * eval s (derivative (derivative f)))) + (4 * radius - 2 * l * s) * eval s f = e (4 * radius) l M 0 + r * eval s (P (M + 1))
        --> ⊢ (long)
        linear_combination f.eval s * h + (f.eval s - 1) ^ 2 * hη + 2 * s * f.eval s ^ 2 * h₂ +
          2 * s * (derivative f).eval s ^ 2 * hk
    --> h4 : 0 ≤ I ((e (4 * radius) l M 0 - 8 * radius * ε) • f + r • (f * P (M + 1)) + (4 * radius * ε) • 1 + 2 • u - (1 - ε) • v)
    simp only [I.map_sub, I.map_add, I.map_smul, smul_eq_mul, h1, h2, h5] at h4
    --> h4 : 0 ≤ (e (4 * radius) l M 0 - 8 * radius * ε) * I 1 + r * 0 + 4 * radius * ε * I 1 + 2 * 0 - (1 - ε) * I v
    nlinarith [I_one, he.2]

end Spherium
end

/-! ## The theorem with pencil-and-paper numbers -/

open Spherium in
theorem by_hand : Claim 0.1394708262 ∧ ¬Claim 0.1394708263 := by
  have hR : radius = 5 := by norm_num [radius]
  have e6 : Encloses (4 * radius) (4 * radius ^ 2 * 0.13947082624) 6 (756.178414803) (1716.687925888) :=
    .start (by norm_num [hR]) (by norm_num [hR]) (by norm_num [hR]) (by norm_num [hR, a, b])
  have e5 : Encloses (4 * radius) (4 * radius ^ 2 * 0.13947082624) 5 (1035.481102838) (1047.287383787) :=
    e6.step (by norm_num [hR, a, b])
  have e4 : Encloses (4 * radius) (4 * radius ^ 2 * 0.13947082624) 4 (592.036300032) (592.063806150) :=
    e5.step (by norm_num [hR, a, b])
  have e3 : Encloses (4 * radius) (4 * radius ^ 2 * 0.13947082624) 3 (294.340460361) (294.340461753) :=
    e4.step (by norm_num [hR, a, b])
  have e2 : Encloses (4 * radius) (4 * radius ^ 2 * 0.13947082624) 2 (119.183151710) (119.183151716) :=
    e3.step (by norm_num [hR, a, b])
  have e1 : Encloses (4 * radius) (4 * radius ^ 2 * 0.13947082624) 1 (32.136753506) (32.136753507) :=
    e2.step (by norm_num [hR, a, b])
  have e0 : Encloses (4 * radius) (4 * radius ^ 2 * 0.13947082624) 0 (-0.000000001) (0.000000000) :=
    e1.step (by norm_num [hR, a, b])
  apply both_bounds (h := e0) (ε := 0.0000000002) <;> norm_num [hR]

/-! ## Part 3. More digits

The mathematics is complete. What follows only shows that the arithmetic in `numerics.py`
evaluates the same continued fraction, so that `both_bounds` applies with a far smaller `ε`. -/

namespace Spherium

lemma radius_pos : 0 < radius := by norm_num [radius]
lemma rho_eq : Numerics.num / Numerics.den = 4 * radius := by
  norm_num [radius, Numerics.num, Numerics.den]

/-- `lo / 10^d ≤ E / (1 + ε)` and `E / (1 - ε) ≤ hi / 10^d`,
for `4R = r / s`, `4R²E = u / v` and `ε = 1 / z`. -/
abbrev Fits (r s u v z lo hi d : ℕ) : Prop := 0 < s ∧ 0 < v ∧
  (z + 1) * r ^ 2 * lo * v ≤ 4 * s ^ 2 * u * z * 10 ^ d ∧
  4 * s ^ 2 * u * z * 10 ^ d ≤ (z - 1) * r ^ 2 * hi * v

lemma decimals {r s u v k lo hi d : ℕ} (h : Fits r s u v (10 ^ k) lo hi d)
    (hR : radius = r / (4 * s)) {l ε x y : ℝ} (hl : l = u / v)
    (hε : ε = 1 / 10 ^ k) (he : Encloses (4 * radius) l 0 x y) (hx : 0 < x + 4 * radius * ε)
    (hy : y < 4 * radius * ε) :
    Claim (OfScientific.ofScientific lo true d) ∧ ¬Claim (OfScientific.ofScientific hi true d) := by
  have sci (m : ℕ) : (OfScientific.ofScientific m true d : ℝ) = m / 10 ^ d := by
    rw [← Rat.cast_ofScientific, ← Rat.ofScientific_eq_ofScientific, Rat.ofScientific_true_def,
      Rat.mkRat_eq_div]; simp; /-> ⊢ ↑(OfNat.ofNat m) / 10 ^ OfNat.ofNat d = ↑m / 10 ^ d -/ rfl
  obtain ⟨hs, h0, h1, h2⟩ := h
  --> hs : 0 < s;  h0 : 0 < v;  h1 : (10 ^ k + 1) * r ^ 2 * lo * v ≤ 4 * s ^ 2 * u * 10 ^ k * 10 ^ d
  --> h2 : 4 * s ^ 2 * u * 10 ^ k * 10 ^ d ≤ (10 ^ k - 1) * r ^ 2 * hi * v
  rify [Nat.one_le_pow k 10 (by norm_num)] at hs h0 h1 h2
  --> hs : 0 < ↑s;  h0 : 0 < ↑v;  h1 : (10 ^ k + 1) * ↑r ^ 2 * ↑lo * ↑v ≤ 4 * ↑s ^ 2 * ↑u * 10 ^ k * 10 ^ d
  --> h2 : 4 * ↑s ^ 2 * ↑u * 10 ^ k * 10 ^ d ≤ (10 ^ k - 1) * ↑r ^ 2 * ↑hi * ↑v
  subst hl hε
  --> he : Encloses (4 * radius) (↑u / ↑v) 0 x y;  hx : 0 < x + 4 * radius * (1 / 10 ^ k)
  --> hy : y < 4 * radius * (1 / 10 ^ k)
  refine both_bounds radius_pos (by positivity) he
    ⟨by positivity, div_le_one_of_le₀ (one_le_pow₀ (by norm_num)) (by positivity)⟩ hx hy ?_ ?_
  --> ⊢ (1 + 1 / 10 ^ k) * (4 * radius ^ 2 * OfScientific.ofScientific lo true d) ≤ ↑u / ↑v
  · linear_combination (norm := (apply le_of_eq; rw [hR, sci]; field_simp; /-> ⊢ (10 ^ k + 1) * ↑r ^ 2 * ↑lo * ↑v + 10 ^ k * 4 * ↑s ^ 2 * 10 ^ d * ↑u - (10 ^ k * 4 * ↑s ^ 2 * 10 ^ d * ↑u + (10 ^ k + 1) * ↑r ^ 2 * ↑lo * ↑v) = 10 ^ k * 4 * ↑s ^ 2 * 10 ^ d * ↑v * 0 -/ ring))
      h1 / (4 * s ^ 2 * v * 10 ^ k * 10 ^ d)
  --> ⊢ ↑u / ↑v ≤ (1 - 1 / 10 ^ k) * (4 * radius ^ 2 * OfScientific.ofScientific hi true d)
  · linear_combination (norm := (apply le_of_eq; rw [hR, sci]; field_simp; /-> ⊢ ↑u * 10 ^ k * 4 * ↑s ^ 2 * 10 ^ d + ↑v * (10 ^ k - 1) * ↑r ^ 2 * ↑hi - (↑v * (10 ^ k - 1) * ↑r ^ 2 * ↑hi + ↑u * 10 ^ k * 4 * ↑s ^ 2 * 10 ^ d) = ↑v * 10 ^ k * 4 * ↑s ^ 2 * 10 ^ d * 0 -/ ring))
      h2 / (4 * s ^ 2 * v * 10 ^ k * 10 ^ d)

end Spherium

noncomputable section
namespace Spherium
open Finset Filter
open Numerics hiding a b
attribute [local irreducible] beta g m n K head digits den num X

lemma beta_ge : 2 ≤ beta := by rw [beta]; /-> ⊢ 2 ≤ 2 ^ 8180 -/ exact le_self_pow₀ one_le_two (by norm_num)
lemma beta_pos : 0 < beta := two_pos.trans_le beta_ge
lemma eps_pos : 0 < eps := one_div_pos.2 beta_pos
lemma eps_le : eps ≤ 1 / 2 := one_div_le_one_div_of_le two_pos beta_ge
lemma eps_beta : eps * beta = 1 := one_div_mul_cancel beta_pos.ne'
lemma g_pos : 0 < g := by norm_num [g]
lemma den_pos : 0 < den := by norm_num [den]

/-! ### Long numbers -/

def value (d : ℕ → ℝ) (N : ℕ) := ∑ i ∈ range N, d i * eps ^ i
lemma value_succ (d N) : value d (N + 1) = value d N + d N * eps ^ N := sum_range_succ _ _

/-- The first `k ≤ N` limbs of `d` give `u` up to `B / beta ^ k`. -/
def Limbs (d : ℕ → ℝ) (N : ℕ) (u B : ℝ) := ∀ k ≤ N, |u - value d k| ≤ B * eps ^ k

section
variable {d d' : ℕ → ℝ} {N N' : ℕ} {u u' B B' : ℝ}

lemma Limbs.mono (h : Limbs d N u B) (hN : N' ≤ N) (hu : u = u') (hB : B ≤ B') : Limbs d N' u' B' :=
  fun k hk => hu ▸ (h k (hk.trans hN)).trans (by have := eps_pos; /-> this : 0 < eps  ⊢ B * eps ^ k ≤ B' * eps ^ k -/ gcongr)

lemma Limbs.add (h : Limbs d N u B) (h' : Limbs d' N u' B') :
    Limbs (fun i => d i + d' i) N (u + u') (B + B') := fun k hk => by
  --> ⊢ |u + u' - value (fun i => d i + d' i) k| ≤ (B + B') * eps ^ k
  simp only [value, add_mul, sum_add_distrib, add_sub_add_comm]
  --> ⊢ |u - ∑ x ∈ range k, d x * eps ^ x + (u' - ∑ x ∈ range k, d' x * eps ^ x)| ≤ B * eps ^ k + B' * eps ^ k
  exact (abs_add_le _ _).trans (add_le_add (h k hk) (h' k hk))

lemma Limbs.scale (h : Limbs d N u B) (c : ℝ) : Limbs (fun i => c * d i) N (c * u) (|c| * B) :=
  fun k hk => by
    --> ⊢ |c * u - value (fun i => c * d i) k| ≤ |c| * B * eps ^ k
    simp only [value, mul_assoc, ← mul_sum, ← mul_sub, abs_mul]
    --> ⊢ |c| * |u - ∑ i ∈ range k, d i * eps ^ i| ≤ |c| * (B * eps ^ k)
    exact mul_le_mul_of_nonneg_left (h k hk) (abs_nonneg _)

lemma Limbs.sum {d : ℕ → ℕ → ℝ} {u B : ℕ → ℝ} (J : ℕ) (h : ∀ j < J, Limbs (d j) N (u j) (B j)) :
    Limbs (fun i => ∑ j ∈ range J, d j i) N (∑ j ∈ range J, u j) (∑ j ∈ range J, B j) := by
  induction J with
  --> h : ∀ j < 0, Limbs (d j) N (u j) (B j)
  --> ⊢ Limbs (fun i => ∑ j ∈ range 0, d j i) N (∑ j ∈ range 0, u j) (∑ j ∈ range 0, B j)
  | zero => simp [Limbs, value]
  --> ih : (∀ j < J, Limbs (d j) N (u j) (B j)) → Limbs (fun i => ∑ j ∈ range J, d j i) N (∑ j ∈ range J, u j) (∑ j ∈ range J, B j)
  --> h : ∀ j < J + 1, Limbs (d j) N (u j) (B j)
  --> ⊢ Limbs (fun i => ∑ j ∈ range (J + 1), d j i) N (∑ j ∈ range (J + 1), u j) (∑ j ∈ range (J + 1), B j)
  | succ J ih => simpa only [sum_range_succ] using (ih fun j hj => h j (by omega)).add (h J (by omega))

lemma Limbs.bound (h : Limbs d N u B) {i} (hi : i < N) : |d i| ≤ 2 * B := by
  have h0 := h i hi.le; have h1 := h (i + 1) hi
  --> h0 : |u - value d i| ≤ B * eps ^ i;  h1 : |u - value d (i + 1)| ≤ B * eps ^ (i + 1)
  have hp := pow_pos eps_pos i
  --> hp : 0 < eps ^ i
  have h2 := abs_sub (u - value d i) (u - value d (i + 1))
  --> h2 : |u - value d i - (u - value d (i + 1))| ≤ |u - value d i| + |u - value d (i + 1)|
  rw [show u - value d i - (u - value d (i + 1)) = d i * eps ^ i by rw [value_succ]; /-> ⊢ u - value d i - (u - (value d i + d i * eps ^ i)) = d i * eps ^ i -/ ring,
    abs_mul, abs_of_pos hp] at h2
  --> h2 : |d i| * eps ^ i ≤ |u - value d i| + |u - value d (i + 1)|
  rw [pow_succ] at h1
  --> h1 : |u - value d (i + 1)| ≤ B * (eps ^ i * eps)
  exact le_of_mul_le_mul_right (by nlinarith [eps_le, (abs_nonneg _).trans h0]) hp

/-- Long multiplication. -/
lemma Limbs.mul (h : Limbs d N u B) (h' : Limbs d' N u' B') :
    Limbs (fun i => ∑ j ∈ range (i + 1), d j * d' (i - j)) N (u * u') ((2 * N + 1) * B * B') := by
  intro k hk
  --> k : ℕ;  hk : k ≤ N
  --> ⊢ |u * u' - value (fun i => ∑ j ∈ range (i + 1), d j * d' (i - j)) k| ≤ (2 * ↑N + 1) * B * B' * eps ^ k
  have he := eps_pos
  --> he : 0 < eps
  have h0 : |u| ≤ B := by simpa [value] using h 0
  have h0' : |u'| ≤ B' := by simpa [value] using h' 0
  have hB := (abs_nonneg _).trans h0; have hB' := (abs_nonneg _).trans h0'
  --> hB : 0 ≤ B;  hB' : 0 ≤ B'
  have key : value (fun i => ∑ j ∈ range (i + 1), d j * d' (i - j)) k =
      ∑ j ∈ range k, d j * eps ^ j * value d' (k - j) := by
    simp only [value, mul_sum, sum_mul]
    --> ⊢ ∑ x ∈ range k, ∑ i ∈ range (x + 1), d i * d' (x - i) * eps ^ x = ∑ j ∈ range k, ∑ i ∈ range (k - j), d j * eps ^ j * (d' i * eps ^ i)
    rw [← sum_range_diag_flip]
    --> ⊢ … = ∑ m ∈ range k, ∑ k ∈ range (m + 1), d k * eps ^ k * (d' (m - k) * eps ^ (m - k))
    refine sum_congr rfl fun i _ => sum_congr rfl fun j hj => ?_
    --> i : ℕ;  x✝ : i ∈ range k;  j : ℕ;  hj : j ∈ range (i + 1)
    --> ⊢ d j * d' (i - j) * eps ^ i = d j * eps ^ j * (d' (i - j) * eps ^ (i - j))
    rw [← pow_mul_pow_sub eps (mem_range_succ_iff.1 hj)]; /-> ⊢ d j * d' (i - j) * (eps ^ j * eps ^ (i - j)) = d j * eps ^ j * (d' (i - j) * eps ^ (i - j)) -/ ring
  have term (j) (hj : j ∈ range k) : |d j * eps ^ j * (u' - value d' (k - j))| ≤ 2 * B * B' * eps ^ k := by
    rw [mem_range] at hj
    --> hj : j < k
    grw [abs_mul, abs_mul, h.bound (hj.trans_le hk), h' _ (by omega), abs_of_pos (pow_pos he j)]
    --> ⊢ 2 * B * eps ^ j * (B' * eps ^ (k - j)) ≤ 2 * B * B' * eps ^ k
    rw [← pow_mul_pow_sub eps hj.le]; /-> ⊢ 2 * B * eps ^ j * (B' * eps ^ (k - j)) ≤ 2 * B * B' * (eps ^ j * eps ^ (k - j)) -/ linarith
  calc _ = |(u - value d k) * u' + ∑ j ∈ range k, d j * eps ^ j * (u' - value d' (k - j))| := by
        simp only [key, mul_sub, sum_sub_distrib, ← sum_mul]; rw [← value]; congr 1; /-> ⊢ u * u' - ∑ j ∈ range k, d j * eps ^ j * value d' (k - j) = (u - value d k) * u' + (value d k * u' - ∑ x ∈ range k, d x * eps ^ x * value d' (k - x)) -/ ring
    _ ≤ B * eps ^ k * B' + N * (2 * B * B' * eps ^ k) := by
        grw [abs_add_le, abs_mul, h k hk, h0', abs_sum_le_sum_abs, sum_le_sum term, sum_const,
          card_range, nsmul_eq_mul]
        --> ⊢ B * eps ^ k * B' + ↑k * (2 * B * B' * eps ^ k) ≤ B * eps ^ k * B' + ↑N * (2 * B * B' * eps ^ k)
        gcongr
    _ = _ := by ring

/-- Carrying `r i` from each limb to the next. -/
lemma Limbs.carry (h : Limbs d N u B) (r : ℕ → ℝ) (hr : ∀ i < N, |r i| ≤ 1)
    (hd : ∀ i < N, d' i = d i - r i + if i = 0 then 0 else beta * r (i - 1)) :
    Limbs d' N u (B + beta) := by
  have he := eps_pos
  --> he : 0 < eps
  have key (k) (hk : k < N) : value d' (k + 1) = value d (k + 1) - r k * eps ^ k := by
    induction k with
    --> hk : 0 < N  ⊢ value d' (0 + 1) = value d (0 + 1) - r 0 * eps ^ 0
    | zero => simp [value, hd 0 hk]
    | succ k ih =>
      --> ih : k < N → value d' (k + 1) = value d (k + 1) - r k * eps ^ k;  hk : k + 1 < N
      --> ⊢ value d' (k + 1 + 1) = value d (k + 1 + 1) - r (k + 1) * eps ^ (k + 1)
      rw [value_succ, ih (by omega), hd _ hk, value_succ d (k + 1), if_neg k.add_one_ne_zero,
        Nat.add_sub_cancel]
      --> ⊢ value d (k + 1) - r k * eps ^ k + (d (k + 1) - r (k + 1) + beta * r k) * eps ^ (k + 1) = value d (k + 1) + d (k + 1) * eps ^ (k + 1) - r (k + 1) * eps ^ (k + 1)
      linear_combination r k * eps ^ k * eps_beta
  rintro (_ | k) hk
  --> hk : 0 ≤ N  ⊢ |u - value d' 0| ≤ (B + beta) * eps ^ 0
  · have := h 0 hk; simp [value] at this ⊢; /-> this : |u| ≤ B  ⊢ |u| ≤ B + beta -/ linarith [beta_pos]
  --> k : ℕ;  hk : k + 1 ≤ N  ⊢ |u - value d' (k + 1)| ≤ (B + beta) * eps ^ (k + 1)
  · grw [key k hk, ← sub_add, abs_add_le, h _ hk, abs_mul, hr k hk, abs_of_pos (pow_pos he k)]
    --> ⊢ B * eps ^ (k + 1) + 1 * eps ^ k ≤ (B + beta) * eps ^ (k + 1)
    linear_combination -eps ^ k * eps_beta

/-- Dropping leading zeros. -/
lemma Limbs.drop {z} (h : Limbs d (N + z) u B) (hz : ∀ i < z, d i = 0) :
    Limbs (fun i => d (i + z)) N (beta ^ z * u) B := fun k hk => by
  --> ⊢ |beta ^ z * u - value (fun i => d (i + z)) k| ≤ B * eps ^ k
  have h := h (z + k) (by omega)
  --> h : |u - value d (z + k)| ≤ B * eps ^ (z + k)
  have hp := pow_pos eps_pos z
  --> hp : 0 < eps ^ z
  have : u - value d (z + k) = eps ^ z * (beta ^ z * u - value (fun i => d (i + z)) k) := by
    rw [value, sum_range_add, sum_eq_zero fun i hi => by rw [hz i (mem_range.1 hi), zero_mul],
      mul_sub, ← mul_assoc, ← mul_pow, eps_beta, value, mul_sum]
    --> ⊢ u - (0 + ∑ x ∈ range k, d (z + x) * eps ^ (z + x)) = 1 ^ z * u - ∑ i ∈ range k, eps ^ z * (d (i + z) * eps ^ i)
    simp [add_comm z, pow_add, mul_comm, mul_left_comm]
  rw [this, abs_mul, abs_of_pos hp, pow_add, mul_left_comm] at h
  --> h : eps ^ z * |beta ^ z * u - value (fun i => d (i + z)) k| ≤ eps ^ z * (B * eps ^ k)
  exact le_of_mul_le_mul_left h hp

lemma limbs_value (hB : 0 ≤ B) (h : ∀ i < N, |d i| ≤ B) : Limbs d N (value d N) (2 * B) := by
  have he := eps_pos
  --> he : 0 < eps
  intro k hk
  --> k : ℕ;  hk : k ≤ N  ⊢ |value d N - value d k| ≤ 2 * B * eps ^ k
  induction hk using Nat.decreasingInduction with
  --> ⊢ |value d N - value d N| ≤ 2 * B * eps ^ N
  | self => simp; /-> ⊢ 0 ≤ 2 * B * eps ^ N -/ positivity
  | of_succ k hk ih =>
    --> hk : k < N;  ih : |value d N - value d (k + 1)| ≤ 2 * B * eps ^ (k + 1)
    grw [abs_sub_le _ (value d (k + 1)), ih, value_succ, add_sub_cancel_left, abs_mul, h k hk,
      abs_of_pos (pow_pos he k)]
    --> ⊢ 2 * B * eps ^ (k + 1) + B * eps ^ k ≤ 2 * B * eps ^ k
    linear_combination 2 * B * eps ^ k * eps_le

lemma limbs_padded (hB : 0 ≤ B) (h : ∀ i < N, |d i| ≤ B) (h0 : ∀ i ≥ N, d i = 0) (N') :
    Limbs d N' (value d N) (2 * B) := by
  refine (limbs_value (N := N + N') hB fun i _ => ?_).mono (by omega) ?_ le_rfl
  --> i : ℕ;  x✝ : i < N + N'  ⊢ |d i| ≤ B
  · exact (lt_or_ge i N).elim (h i) fun hi => by simpa [h0 i hi]
  --> ⊢ value d (N + N') = value d N
  · simp [value, sum_range_add, h0]
end

lemma frac_le (u) : |frac u| ≤ 1 := by
  have h (v : ℝ) : |clamp v| ≤ 1 := by unfold clamp; /-> ⊢ |if |v| ≤ 1 then v else 0| ≤ 1 -/ split_ifs <;> simp [*]
  exact h _

lemma shrink_pos : 0 < shrink := div_pos eps_pos g_pos

lemma shrink_le {c} (h : c ≤ g * beta * beta) : |shrink| * c ≤ beta := by
  have := shrink_pos; have := g_pos; have := beta_pos
  --> this✝¹ : 0 < shrink;  this✝ : 0 < g;  this : 0 < beta
  grw [h, abs_of_pos shrink_pos]; apply le_of_eq; rw [shrink, eps]; /-> ⊢ 1 / beta / g * (g * beta * beta) = beta -/ field_simp

lemma pieces (f : ℕ → ℝ) (i : ℕ) : ∑ h ∈ range (Numerics.parts i), ∑ p ∈ range 4,
    ∑ r ∈ range (cut i (4 * h + p + 1) - cut i (4 * h + p)), f (cut i (4 * h + p) + r) =
      ∑ j ∈ range (i + 1), f j := by
  let F (h) := ∑ j ∈ range (cut i h), f j
  have h1 (h) : ∑ r ∈ range (cut i (h + 1) - cut i h), f (cut i h + r) = F (h + 1) - F h := by
    rw [← sum_Ico_eq_sum_range, sum_Ico_eq_sub]
    --> ⊢ cut i h ≤ cut i (h + 1)
    unfold cut; gcongr; /-> ⊢ h ≤ h + 1 -/ omega
  have h2 (h) : ∑ p ∈ range 4, (F (4 * h + p + 1) - F (4 * h + p)) = F (4 * (h + 1)) - F (4 * h) :=
    sum_range_sub (fun p => F (4 * h + p)) 4
  have h3 : 0 < 4 * Numerics.parts i := by unfold Numerics.parts; /-> ⊢ 0 < 4 * if i < 140 then i / 28 + 1 else 8 -/ split_ifs <;> omega
  simp only [h1, h2, sum_range_sub fun h => F (4 * h)]
  --> ⊢ F (4 * Numerics.parts i) - F (4 * 0) = ∑ j ∈ range (i + 1), f j
  simp [F, cut, Nat.mul_div_cancel _ h3]

/-! ### The powers of `x` -/

lemma powers (h : Facts) (j) (hj : j < m + 2) :
    Limbs (fun i => W j (i + 1) 1) n (g * x ^ j) (2 * beta) := by
  obtain ⟨-, -, ⟨hm, hg, hX⟩, hz, -⟩ := h
  --> hm : m < 256;  hg : 96 * (↑n + 10) ≤ g;  hX : ∀ i < n + 10, |X i| ≤ beta
  --> hz : ∀ j < m + 2, W j 0 1 = 0
  have hb := beta_pos; have he := eps_pos; have hg0 := g_pos
  --> hb : 0 < beta;  he : 0 < eps;  hg0 : 0 < g
  suffices key : ∀ d N j, N + d ≤ n + 8 → j ≤ 2 ^ d → j < m + 2 →
      Limbs (fun i => W j (i + 1) 1) N (g * x ^ j) (2 * beta) from key 8 n j le_rfl (by omega) hj
  intro d
  --> d : ℕ
  --> ⊢ ∀ (N j : ℕ), N + d ≤ n + 8 → j ≤ 2 ^ d → j < m + 2 → Limbs (fun i => W j (i + 1) 1) N (g * x ^ j) (2 * beta)
  induction d using Nat.strong_induction_on with | _ d ih => ?_
  --> ih : ∀ m < d, ∀ (N j : ℕ), N + m ≤ n + 8 → j ≤ 2 ^ m → j < Numerics.m + 2 → Limbs (fun i => W j (i + 1) 1) N (g * x ^ j) (2 * beta)
  intro N j hN hd hj
  --> hj✝ : j✝ < m + 2;  N : ℕ;  hN : N + d ≤ n + 8;  hd : j ≤ 2 ^ d
  suffices key : Limbs (fun i => W j i 1) (N + 1) (eps * (g * x ^ j)) (2 * beta) from
    (key.drop (by simpa using hz j hj)).mono le_rfl (by linear_combination g * x ^ j * eps_beta) le_rfl
  obtain rfl | rfl | h2 : j = 0 ∨ j = 1 ∨ 2 ≤ j := by omega
  --> ⊢ Limbs (fun i => W 0 i 1) (N + 1) (eps * (g * x ^ 0)) (2 * beta)
  · have hW (i) : W 0 i 1 = if i = 1 then g else 0 := by rw [W, if_pos rfl]
    have : |g| ≤ beta := by rw [abs_of_pos hg0, g, beta]; /-> ⊢ 2 ^ 16 ≤ 2 ^ 8180 -/ exact pow_le_pow_right₀ one_le_two (by norm_num)
    simp only [hW]
    --> ⊢ Limbs (fun i => if i = 1 then g else 0) (N + 1) (eps * (g * x ^ 0)) (2 * beta)
    exact (limbs_padded (N := 2) hb.le (fun i _ => by split_ifs <;> simp [this, hb.le])
      (fun i hi => if_neg (by omega)) _).mono le_rfl (by simp [value, mul_comm]) le_rfl
  --> ⊢ Limbs (fun i => W 1 i 1) (N + 1) (eps * (g * x ^ 1)) (2 * beta)
  · have hW (i) : W 1 i 1 = X i := by rw [W, if_neg one_ne_zero, if_pos rfl]
    simp only [hW]
    --> ⊢ Limbs (fun i => X i) (N + 1) (eps * (g * x ^ 1)) (2 * beta)
    exact (limbs_value hb.le hX).mono (by omega) (by rw [x, ← value]; field_simp) le_rfl
  obtain _ | d := d
  --> ih : ∀ m < 0, ∀ (N j : ℕ), N + m ≤ n + 8 → j ≤ 2 ^ m → j < Numerics.m + 2 → Limbs (fun i => W j (i + 1) 1) N (g * x ^ j) (2 * beta)
  --> hN : N + 0 ≤ n + 8;  hd : j ≤ 2 ^ 0
  · omega
  --> ih : ∀ m < d + 1, …;  hN : N + (d + 1) ≤ n + 8;  hd : j ≤ 2 ^ (d + 1)
  have half (i) (h : i ≤ j - j / 2) := ih d (by omega) (N + 1) i (by omega) (by omega) (by omega)
  --> half : ∀ i ≤ j - j / 2, Limbs (fun i_1 => W i (i_1 + 1) 1) (N + 1) (g * x ^ i) (2 * beta)
  have hN' : (N : ℝ) ≤ n + 8 := mod_cast (by omega)
  rw [two_mul]
  --> ⊢ Limbs (fun i => W j i 1) (N + 1) (eps * (g * x ^ j)) (beta + beta)
  refine ((((half (j / 2) (by omega)).mul (half _ le_rfl)).scale shrink).mono le_rfl ?_
    (shrink_le ?_)).carry (fun i => W j i 0 - W j i 1) (fun i hi => ?_) fun i hi => ?_
  --> ⊢ shrink * (g * x ^ (j / 2) * (g * x ^ (j - j / 2))) = eps * (g * x ^ j)
  · rw [← pow_mul_pow_sub x (j.div_le_self 2), shrink]; /-> ⊢ eps / g * (g * x ^ (j / 2) * (g * x ^ (j - j / 2))) = eps * (g * (x ^ (j / 2) * x ^ (j - j / 2))) -/ field_simp
  --> ⊢ (2 * ↑(N + 1) + 1) * (2 * beta) * (2 * beta) ≤ g * beta * beta
  · push_cast; /-> ⊢ (2 * (↑N + 1) + 1) * (2 * beta) * (2 * beta) ≤ g * beta * beta -/ linear_combination beta * beta * (hg + 8 * hN' + 88 * n.cast_nonneg (α := ℝ) + 884 * zero_le_one (α := ℝ))
  --> i : ℕ;  hi : i < N + 1  ⊢ |W j i 0 - W j i 1| ≤ 1
  · rw [W.eq_1 j i 1, if_neg (by omega), if_neg (by omega), if_neg (by omega), if_neg one_ne_zero,
      sub_sub_cancel]
    --> ⊢ |frac (W j i 0)| ≤ 1
    exact frac_le _
  --> i : ℕ;  hi : i < N + 1
  --> ⊢ W j i 1 = shrink * ∑ j_1 ∈ range (i + 1), W (j / 2) (j_1 + 1) 1 * W (j - j / 2) (i - j_1 + 1) 1 - (W j i 0 - W j i 1) + if i = 0 then 0 else beta * (W j (i - 1) 0 - W j (i - 1) 1)
  · rw [W.eq_1 j i 0, if_neg (by omega), if_neg (by omega), if_neg (by omega), if_pos rfl]
    --> ⊢ W j i 1 = … - (((∑ h ∈ range (Numerics.parts i), ∑ p ∈ range 4, ∑ r ∈ range (cut i (4 * h + p + 1) - cut i (4 * h + p)), (fun r => if j < 2 then 0 else W (j / 2) (r + 1) 1 * W (j - j / 2) (i - r + 1) 1) (cut i (4 * h + p) + r)) * shrink + …) - W j i 1) + if i = 0 then 0 else beta * (W j (i - 1) 0 - W j (i - 1) 1)
    simp only [if_neg h2.not_gt, pieces fun r => W (j / 2) (r + 1) 1 * W (j - j / 2) (i - r + 1) 1]
    --> ⊢ W j i 1 = … - (((∑ j_1 ∈ range (i + 1), W (j / 2) (j_1 + 1) 1 * W (j - j / 2) (i - j_1 + 1) 1) * shrink + …) - W j i 1) + …
    ring

/-! ### One run of `m` levels -/

def run (s : ℝ) (j c : ℕ) : ℝ :=
  ∑ p ∈ range (3 * m + 4), ∑ q ∈ range (m + 2), s ^ p * poly j c p q * x ^ q

lemma poly_zero {j c p q} (h : 3 * j < p + 2 * q ∨ j < q) : poly j c p q = 0 := by rw [poly, if_pos h]

lemma run_sum (s j c) (hj : j ≤ m + 1) :
    HasSum (fun i : ℕ × ℕ => s ^ i.1 * poly j c i.1 i.2 * x ^ i.2) (run s j c) := by
  rw [run, ← sum_product']
  --> ⊢ HasSum … (∑ x ∈ range (3 * m + 4) ×ˢ range (m + 2), s ^ x.1 * poly j c x.1 x.2 * Numerics.x ^ x.2)
  exact hasSum_sum_of_ne_finset_zero fun i hi => by
    --> i : ℕ × ℕ;  hi : i ∉ range (3 * m + 4) ×ˢ range (m + 2)  ⊢ s ^ i.1 * poly j c i.1 i.2 * x ^ i.2 = 0
    simp only [mem_product, mem_range] at hi; rw [poly_zero (by omega)]; /-> hi : ¬(i.1 < 3 * m + 4 ∧ i.2 < m + 2)  ⊢ s ^ i.1 * 0 * x ^ i.2 = 0 -/ ring

lemma run_start (s j c) (hj : j < 2) : run s j c = if j = c then 1 else 0 := by
  rw [(run_sum s j c (by omega)).unique (hasSum_single (0, 0) fun i hi => ?_)]
  --> ⊢ s ^ (0, 0).1 * poly j c (0, 0).1 (0, 0).2 * x ^ (0, 0).2 = if j = c then 1 else 0
  · rw [poly]; /-> ⊢ (s ^ (0, 0).1 * if 3 * j < (0, 0).1 + 2 * (0, 0).2 ∨ j < (0, 0).2 then 0 else if j < 2 then ↑(if j = c ∧ (0, 0).1 = 0 ∧ (0, 0).2 = 0 then 1 else 0) else ∑ d ∈ range 2, ∑ s ∈ range (d + 2), ∑ r ∈ range (3 * d + 4 - 2 * s), if r ≤ (0, 0).1 ∧ s ≤ (0, 0).2 then factor (m + 2 - j) d r s * poly (j - 1 - d) c ((0, 0).1 - r) ((0, 0).2 - s) else 0) * x ^ (0, 0).2 = if j = c then 1 else 0 -/ simp [hj]
  --> i : ℕ × ℕ;  hi : i ≠ (0, 0)  ⊢ s ^ i.1 * poly j c i.1 i.2 * x ^ i.2 = 0
  · have : ¬(i.1 = 0 ∧ i.2 = 0) := fun h => hi (Prod.ext h.1 h.2)
    rw [poly]; /-> ⊢ (s ^ i.1 * if 3 * j < i.1 + 2 * i.2 ∨ j < i.2 then 0 else if j < 2 then ↑(if j = c ∧ i.1 = 0 ∧ i.2 = 0 then 1 else 0) else ∑ d ∈ range 2, ∑ s ∈ range (d + 2), ∑ r ∈ range (3 * d + 4 - 2 * s), if r ≤ i.1 ∧ s ≤ i.2 then factor (m + 2 - j) d r s * poly (j - 1 - d) c (i.1 - r) (i.2 - s) else 0) * x ^ i.2 = 0 -/ simp [hj, this]

lemma run_step (s j c i : ℕ) (hj : j < m) (hi : s + m - j = i + 1) : run s (j + 2) c =
    den * b (4 * radius) l i * run s (j + 1) c - (den * a l (i + 1)) ^ 2 * run s j c := by
  have shift (j) (hj : j ≤ m + 1) (r q : ℕ) (z : ℝ) : HasSum (fun i : ℕ × ℕ => (s : ℝ) ^ i.1 *
      (if r ≤ i.1 ∧ q ≤ i.2 then z * poly j c (i.1 - r) (i.2 - q) else 0) * x ^ i.2)
      (z * s ^ r * x ^ q * run s j c) := by
    refine ((add_left_injective (r, q)).hasSum_iff fun i hi => ?_).1
      (((run_sum s j c hj).mul_left _).congr_fun fun i => by simp; /-> hi : s + m - j✝ = i✝ + 1;  i : ℕ × ℕ  ⊢ ↑s ^ (i.1 + r) * (z * poly j c i.1 i.2) * x ^ (i.2 + q) = z * ↑s ^ r * x ^ q * (↑s ^ i.1 * poly j c i.1 i.2 * x ^ i.2) -/ ring)
    --> hi✝ : s + m - j✝ = i✝ + 1;  i : ℕ × ℕ;  hi : i ∉ Set.range fun x => x + (r, q)
    --> ⊢ (↑s ^ i.1 * if r ≤ i.1 ∧ q ≤ i.2 then z * poly j c (i.1 - r) (i.2 - q) else 0) * x ^ i.2 = 0
    rw [if_neg fun h => hi ⟨(i.1 - r, i.2 - q), by ext <;> simp [h.1, h.2]⟩]; /-> ⊢ ↑s ^ i.1 * 0 * x ^ i.2 = 0 -/ ring
  rw [(run_sum s (j + 2) c (by omega)).unique ((hasSum_sum (s := range 2) fun d _ =>
    hasSum_sum (s := range (d + 2)) fun q _ => hasSum_sum (s := range (3 * d + 4 - 2 * q)) fun r _ =>
      shift (j + 1 - d) (by omega) r q (factor (m - j) d r q)).congr_fun fun i => ?_)]
  --> ⊢ ∑ i ∈ range 2, ∑ i_1 ∈ range (i + 2), ∑ i_2 ∈ range (3 * i + 4 - 2 * i_1), factor (m - j) i i_2 i_1 * ↑s ^ i_2 * x ^ i_1 * run (↑s) (j + 1 - i) c = …
  · have h : (i : ℝ) = s + (m - j : ℕ) - 1 := eq_sub_of_add_eq (mod_cast (by omega))
    have := den_pos
    --> this : 0 < den
    generalize m - j = k at h ⊢
    --> k : ℕ;  h : ↑i = ↑s + ↑k - 1
    --> ⊢ ∑ i ∈ range 2, ∑ i_1 ∈ range (i + 2), ∑ i_2 ∈ range (3 * i + 4 - 2 * i_1), factor k i i_2 i_1 * ↑s ^ i_2 * x ^ i_1 * run (↑s) (j + 1 - i) c = …
    simp [sum_range_succ, factor, Nat.choose, a, b, h, l, ← rho_eq]
    field_simp; ring
  --> hi : s + m - j = i✝ + 1;  i : ℕ × ℕ
  --> ⊢ ↑s ^ i.1 * poly (j + 2) c i.1 i.2 * x ^ i.2 = ∑ i_1 ∈ range 2, ∑ i_2 ∈ range (i_1 + 2), ∑ i_3 ∈ range (3 * i_1 + 4 - 2 * i_2), (↑s ^ i.1 * if i_3 ≤ i.1 ∧ i_2 ≤ i.2 then factor (m - j) i_1 i_3 i_2 * poly (j + 1 - i_1) c (i.1 - i_3) (i.2 - i_2) else 0) * x ^ i.2
  simp only [← sum_mul, ← mul_sum]
  --> ⊢ … = (↑s ^ i.1 * ∑ i_1 ∈ range 2, ∑ i_2 ∈ range (i_1 + 2), ∑ i_3 ∈ range (3 * i_1 + 4 - 2 * i_2), …) * x ^ i.2
  congr 2
  --> ⊢ poly (j + 2) c i.1 i.2 = …
  by_cases h : 3 * (j + 2) < i.1 + 2 * i.2 ∨ j + 2 < i.2
  --> h : 3 * (j + 2) < i.1 + 2 * i.2 ∨ j + 2 < i.2
  · refine (poly_zero h).trans
      (sum_eq_zero fun d hd => sum_eq_zero fun q hq => sum_eq_zero fun r hr => ?_).symm
    --> d : ℕ;  hd : d ∈ range 2;  q : ℕ;  hq : q ∈ range (d + 2);  r : ℕ;  hr : r ∈ range (3 * d + 4 - 2 * q)
    --> ⊢ (if r ≤ i.1 ∧ q ≤ i.2 then factor (m - j) d r q * poly (j + 1 - d) c (i.1 - r) (i.2 - q) else 0) = 0
    rw [mem_range] at hd hq hr
    --> hd : d < 2;  hq : q < d + 2;  hr : r < 3 * d + 4 - 2 * q
    --> ⊢ (fun i_1 => if i_1 ≤ i.1 ∧ q ≤ i.2 then factor (m - j) d i_1 q * poly (j + 1 - d) c (i.1 - i_1) (i.2 - q) else 0) r = 0
    beta_reduce; rw [poly_zero (by omega)]; /-> ⊢ (if r ≤ i.1 ∧ q ≤ i.2 then factor (m - j) d r q * 0 else 0) = 0 -/ simp
  --> h : ¬(3 * (j + 2) < i.1 + 2 * i.2 ∨ j + 2 < i.2)
  · rw [poly, if_neg h, if_neg (by omega), Nat.add_sub_add_right]; /-> ⊢ (∑ d ∈ range 2, ∑ s ∈ range (d + 2), ∑ r ∈ range (3 * d + 4 - 2 * s), if r ≤ i.1 ∧ s ≤ i.2 then factor (m - j) d r s * poly (j + 2 - 1 - d) c (i.1 - r) (i.2 - s) else 0) = … -/ rfl

lemma limbs_A (h : Facts) {k o c} (hk : length k ≤ n) (ho : o < 2) (hc : c < 2) :
    Limbs (A k o c) (length k) (eps * g * run ((K - k) * m : ℕ) (m + o) c) (2 * beta + beta) := by
  have hb := beta_pos; have he := eps_pos
  --> hb : 0 < beta;  he : 0 < eps
  have hor (i s p) (hp : p ≤ 3 * m + 4) :
      horner o c i s p = ∑ r ∈ range p, s ^ r * at_x o c i (3 * m + 4 - p + r) := by
    induction p with
    --> hp : 0 ≤ 3 * m + 4  ⊢ horner o c i s 0 = ∑ r ∈ range 0, s ^ r * at_x o c i (3 * m + 4 - 0 + r)
    | zero => rw [horner]; /-> ⊢ (if 0 = 0 then 0 else at_x o c i (3 * m + 4 - 0) + s * horner o c i s (0 - 1)) = … -/ simp
    | succ p ih =>
      --> ih : p ≤ 3 * m + 4 → horner o c i s p = ∑ r ∈ range p, s ^ r * at_x o c i (3 * m + 4 - p + r)
      --> hp : p + 1 ≤ 3 * m + 4
      --> ⊢ horner o c i s (p + 1) = ∑ r ∈ range (p + 1), s ^ r * at_x o c i (3 * m + 4 - (p + 1) + r)
      rw [horner, if_neg p.add_one_ne_zero, Nat.add_sub_cancel, ih (by omega), sum_range_succ',
        mul_sum, add_comm, pow_zero, one_mul]
      --> ⊢ ∑ i_1 ∈ range p, s * (s ^ i_1 * at_x o c i (3 * m + 4 - p + i_1)) + at_x o c i (3 * m + 4 - (p + 1)) = ∑ k ∈ range p, s ^ (k + 1) * at_x o c i (3 * m + 4 - (p + 1) + (k + 1)) + at_x o c i (3 * m + 4 - (p + 1) + 0)
      congr 1
      --> ⊢ ∑ i_1 ∈ range p, s * (s ^ i_1 * at_x o c i (3 * m + 4 - p + i_1)) = ∑ k ∈ range p, s ^ (k + 1) * at_x o c i (3 * m + 4 - (p + 1) + (k + 1))
      exact sum_congr rfl fun r _ => by rw [← mul_assoc, ← pow_succ']; congr 2; /-> r : ℕ;  x✝ : r ∈ range p  ⊢ 3 * m + 4 - p + r = 3 * m + 4 - (p + 1) + (r + 1) -/ omega
  refine (((Limbs.sum (3 * m + 4) fun p _ => Limbs.sum (m + 2) fun q hq => (powers h q hq).scale
    ((((K - k) * m : ℕ) : ℝ) ^ p * poly (m + o) c p q)).scale eps).mono hk ?_ ?_).carry
      (rest k o c) (fun _ _ => frac_le _) fun i hi => ?_
  --> ⊢ eps * ∑ j ∈ range (3 * m + 4), ∑ j_1 ∈ range (m + 2), ↑((K - k) * m) ^ j * poly (m + o) c j j_1 * (g * x ^ j_1) = eps * g * run (↑((K - k) * m)) (m + o) c
  · simp only [run, mul_sum]; /-> ⊢ ∑ x ∈ range (3 * m + 4), ∑ i ∈ range (m + 2), eps * (↑((K - k) * m) ^ x * poly (m + o) c x i * (g * Numerics.x ^ i)) = ∑ x ∈ range (3 * m + 4), ∑ i ∈ range (m + 2), eps * g * (↑((K - k) * m) ^ x * poly (m + o) c x i * Numerics.x ^ i) -/ exact sum_congr rfl fun _ _ => sum_congr rfl fun _ _ => by ring
  --> ⊢ |eps| * ∑ j ∈ range (3 * m + 4), ∑ j_1 ∈ range (m + 2), |↑((K - k) * m) ^ j * poly (m + o) c j j_1| * (2 * beta) ≤ 2 * beta
  · simp only [← sum_mul, abs_of_pos he]
    --> ⊢ eps * ((∑ i ∈ range (3 * m + 4), ∑ i_1 ∈ range (m + 2), |↑((K - k) * m) ^ i * poly (m + o) c i i_1|) * (2 * beta)) ≤ 2 * beta
    refine le_trans (b := eps * (beta * (2 * beta))) ?_ (by rw [← mul_assoc, eps_beta, one_mul])
    --> ⊢ … ≤ eps * (beta * (2 * beta))
    gcongr
    --> ⊢ ∑ i ∈ range (3 * m + 4), ∑ i_1 ∈ range (m + 2), |↑((K - k) * m) ^ i * poly (m + o) c i i_1| ≤ beta
    refine le_trans (sum_le_sum fun p _ => sum_le_sum fun q _ => ?_) (h.2.2.2.2.1 o ho c hc)
    --> p : ℕ;  x✝¹ : p ∈ range (3 * m + 4);  q : ℕ;  x✝ : q ∈ range (m + 2)
    --> ⊢ |↑((K - k) * m) ^ p * poly (m + o) c p q| ≤ |poly (m + o) c p q| * ↑(K * m) ^ p
    rw [abs_mul, mul_comm, abs_pow, Nat.abs_cast]; gcongr; /-> ⊢ K - k ≤ K -/ omega
  --> i : ℕ;  hi : i < length k
  --> ⊢ A k o c i = eps * ∑ j ∈ range (3 * m + 4), ∑ j_1 ∈ range (m + 2), ↑((K - k) * m) ^ j * poly (m + o) c j j_1 * W j_1 (i + 1) 1 - rest k o c i + if i = 0 then 0 else beta * rest k o c (i - 1)
  · rw [A, raw, if_pos hi, hor _ _ _ le_rfl, mul_comm _ eps]
    --> ⊢ (eps * ∑ r ∈ range (3 * m + 4), ↑((K - k) * m) ^ r * at_x o c i (3 * m + 4 - (3 * m + 4) + r) - rest k o c i + …) = eps * ∑ j ∈ range (3 * m + 4), ∑ j_1 ∈ range (m + 2), ↑((K - k) * m) ^ j * poly (m + o) c j j_1 * W j_1 (i + 1) 1 - rest k o c i + if i = 0 then 0 else beta * rest k o c (i - 1)
    simp only [at_x, Nat.sub_self, zero_add, mul_sum, mul_assoc]

/-! ### All the runs -/

lemma limbs_next (h : Facts) {k o} (hk : k < K) (ho : o < 2)
    (ih : ∀ o < 2, ∀ N, Limbs (Y k o · 2) N (y k o) (8 * beta)) :
    Limbs (Y (k + 1) o · 2) (length (k + 1)) (eps ^ 2 * beta ^ skip k *
      ∑ c ∈ range 2, run ((K - (k + 1)) * m : ℕ) (m + o) c * y k c) (2 * beta) := by
  obtain ⟨hn, hz⟩ := h.2.2.2.2.2.1 k hk
  --> hn : length (k + 1) ≤ n;  hz : ∀ o < 2, ∀ i < skip k, Y k o i 2 = 0
  have hb := beta_pos; have hg := g_pos
  --> hb : 0 < beta;  hg : 0 < g
  have pre (i) (hi : i < length (k + 1)) : Y (k + 1) o i 0 = ∑ j ∈ range (i + 1),
      (A (k + 1) o 0 j * A (k + 1) o 1 j + Y k 0 (j + skip k) 2 * Y k 1 (j + skip k) 2) := by
    induction i with
    --> hi : 0 < length (k + 1)  ⊢ Y (k + 1) o 0 0 = ∑ j ∈ range (0 + 1), …
    | zero => rw [Y, if_neg k.add_one_ne_zero, if_neg hi.not_ge]; simp
    | succ i ih =>
      --> ih : i < length (k + 1) → Y (k + 1) o i 0 = ∑ j ∈ range (i + 1), (A (k + 1) o 0 j * A (k + 1) o 1 j + Y k 0 (j + skip k) 2 * Y k 1 (j + skip k) 2)
      --> hi : i + 1 < length (k + 1)  ⊢ Y (k + 1) o (i + 1) 0 = ∑ j ∈ range (i + 1 + 1), …
      rw [Y, if_neg k.add_one_ne_zero, if_neg hi.not_ge, if_pos rfl, sum_range_succ, ← ih (by omega)]
      --> ⊢ (if i + 1 = 0 then 0 else Y (k + 1) o (i + 1 - 1) 0) + (A (k + 1) o 0 (i + 1) * A (k + 1) o 1 (i + 1) + Y (k + 1 - 1) 0 (i + 1 + skip (k + 1 - 1)) 2 * Y (k + 1 - 1) 1 (i + 1 + skip (k + 1 - 1)) 2) = Y (k + 1) o i 0 + (A (k + 1) o 0 (i + 1) * A (k + 1) o 1 (i + 1) + Y k 0 (i + 1 + skip k) 2 * Y k 1 (i + 1 + skip k) 2)
      simp
  rw [two_mul]
  --> ⊢ Limbs (fun x => Y (k + 1) o x 2) (length (k + 1)) … (beta + beta)
  refine (((Limbs.sum 2 fun c hc => (limbs_A h hn ho hc).mul ((ih c hc _).drop (hz c hc))).scale
    shrink).mono le_rfl ?_ (shrink_le ?_)).carry (fun i => Y (k + 1) o i 1 - Y (k + 1) o i 2)
      (fun i hi => ?_) fun i hi => ?_
  --> ⊢ shrink * ∑ j ∈ range 2, eps * g * run (↑((K - (k + 1)) * m)) (m + o) j * (beta ^ skip k * y k j) = eps ^ 2 * beta ^ skip k * …
  · simp only [mul_sum, shrink]; /-> ⊢ ∑ i ∈ range 2, eps / g * (eps * g * run (↑((K - (k + 1)) * m)) (m + o) i * (beta ^ skip k * y k i)) = ∑ i ∈ range 2, eps ^ 2 * beta ^ skip k * (run (↑((K - (k + 1)) * m)) (m + o) i * y k i) -/ exact sum_congr rfl fun _ _ => by field_simp
  --> ⊢ ∑ j ∈ range 2, (2 * ↑(length (k + 1)) + 1) * (2 * beta + beta) * (8 * beta) ≤ g * beta * beta
  · rify at hn
    --> hn : ↑(length (k + 1)) ≤ ↑n
    simp only [sum_range_succ, sum_range_zero]
    --> ⊢ 0 + … + (2 * ↑(length (k + 1)) + 1) * (2 * beta + beta) * (8 * beta) ≤ g * beta * beta
    linear_combination beta * beta * (h.2.2.1.2.1 + 96 * hn + 912 * zero_le_one (α := ℝ))
  --> i : ℕ;  hi : i < length (k + 1)  ⊢ |Y (k + 1) o i 1 - Y (k + 1) o i 2| ≤ 1
  · rw [Y.eq_1 _ o i 2, if_neg k.add_one_ne_zero, if_neg hi.not_ge, if_neg (by omega),
      if_neg (by omega), sub_sub_cancel]
    --> ⊢ |frac (Y (k + 1) o i 1)| ≤ 1
    exact frac_le _
  --> i : ℕ;  hi : i < length (k + 1)
  --> ⊢ Y (k + 1) o i 2 = shrink * ∑ j ∈ range 2, ∑ j_1 ∈ range (i + 1), A (k + 1) o j j_1 * Y k j (i - j_1 + skip k) 2 - (Y (k + 1) o i 1 - Y (k + 1) o i 2) + if i = 0 then 0 else beta * (Y (k + 1) o (i - 1) 1 - Y (k + 1) o (i - 1) 2)
  · have flip := sum_flip (n := i) fun j => Y k 0 (j + skip k) 2 * Y k 1 (j + skip k) 2
    --> flip : ∑ r ∈ range (i + 1), Y k 0 (i - r + skip k) 2 * Y k 1 (i - r + skip k) 2 = ∑ k_1 ∈ range (i + 1), Y k 0 (k_1 + skip k) 2 * Y k 1 (k_1 + skip k) 2
    rw [Y.eq_1 _ o i 1, if_neg k.add_one_ne_zero, if_neg hi.not_ge, if_neg one_ne_zero, if_pos rfl]
    simp only [if_neg k.add_one_ne_zero, Nat.add_sub_cancel]
    rw [pieces fun j => (A (k + 1) o 0 j + Y k 1 (i - j + skip k) 2) *
        (A (k + 1) o 1 j + Y k 0 (i - j + skip k) 2), pre i hi,
      sum_add_distrib, ← flip, ← sum_add_distrib, ← sum_sub_distrib, sum_comm]
    have (p q r s : ℝ) : (p + s) * (q + r) - (p * q + r * s) = 0 + p * r + q * s := by ring
    simp only [this, sum_range_succ _ 1, sum_range_succ _ 0, sum_range_zero]
    --> ⊢ Y (k + 1) o i 2 = shrink * ∑ x ∈ range (i + 1), (0 + A (k + 1) o 0 x * Y k 0 (i - x + skip k) 2 + A (k + 1) o 1 x * Y k 1 (i - x + skip k) 2) - (((∑ x ∈ range (i + 1), (0 + A (k + 1) o 0 x * Y k 0 (i - x + skip k) 2 + A (k + 1) o 1 x * Y k 1 (i - x + skip k) 2)) * shrink + …) - Y (k + 1) o i 2) + if i = 0 then 0 else beta * (Y (k + 1) o (i - 1) 1 - Y (k + 1) o (i - 1) 2)
    ring

lemma limbs_Y (h : Facts) {k} (hk : k ≤ K) : ∀ o < 2, ∀ N, Limbs (Y k o · 2) N (y k o) (8 * beta) := by
  have hb := beta_ge
  --> hb : 2 ≤ beta
  induction k with
  | zero =>
    --> hk : 0 ≤ K  ⊢ ∀ o < 2, ∀ (N : ℕ), Limbs (fun x => Y 0 o x 2) N (y 0 o) (8 * beta)
    intro o ho N
    --> o : ℕ;  ho : o < 2;  N : ℕ
    have := h.2.2.2.2.2.2.1.1
    --> this : 0 < length 0
    refine (limbs_padded (B := 2) (N := length 0) zero_le_two (fun i _ => ?_) (fun i hi => ?_) N).mono
      le_rfl rfl (by linarith) <;> rw [Y, if_pos rfl]
    --> i : ℕ;  x✝ : i < length 0  ⊢ |if i = 0 then ↑o else 0| ≤ 2
    · split_ifs <;> simp; /-> h✝ : i = 0  ⊢ o ≤ 2 -/ omega
    --> i : ℕ;  hi : i ≥ length 0  ⊢ (if i = 0 then ↑o else 0) = 0
    · exact if_neg (by omega)
  | succ k ih =>
    --> ih : k ≤ K → ∀ o < 2, ∀ (N : ℕ), Limbs (fun x => Y k o x 2) N (y k o) (8 * beta);  hk : k + 1 ≤ K
    --> ⊢ ∀ o < 2, ∀ (N : ℕ), Limbs (fun x => Y (k + 1) o x 2) N (y (k + 1) o) (8 * beta)
    exact fun o ho N => (limbs_padded (by linarith)
      (fun i => (limbs_next h hk ho (ih (by omega))).bound)
      (fun i hi => by rw [Y, if_neg k.add_one_ne_zero, if_pos hi]) N).mono le_rfl rfl (by linarith)

lemma rough (h : Facts) (j) : 0 < low (j + 1) ∧ Encloses (4 * radius) l j (low j) (b (4 * radius) l j) := by
  obtain ⟨⟨hl, hN⟩, hpos, -⟩ := h
  --> hl : 0 ≤ l;  hN : 1 + l ≤ ↑head ^ 2;  hpos : ∀ j < head, 0 < low (j + 1)
  have hR := radius_pos
  --> hR : 0 < radius
  have far (j) (hj : head ≤ j) : low j = 5.828 * a l j + 4 * radius := by
    rw [low, if_neg hj.not_gt, rho_eq]; /-> ⊢ 5.828 * Numerics.a j + 4 * radius = 5.828 * a l j + 4 * radius -/ rfl
  induction j using low.induct with
  | case1 j hj ih =>
    --> hj : j < head
    --> ih : 0 < low (j + 1 + 1) ∧ Encloses (4 * radius) l (j + 1) (low (j + 1)) (b (4 * radius) l (j + 1))
    obtain ⟨M, h1, h2⟩ := ih.2.mem.exists
    --> M : ℕ;  h1 : low (j + 1) ≤ e (4 * radius) l M (j + 1)
    --> h2 : e (4 * radius) l M (j + 1) ≤ b (4 * radius) l (j + 1)
    refine ⟨hpos j hj, ih.2.step ⟨hpos j hj, ?_,
      sub_le_self _ (div_nonneg (sq_nonneg _) (by linarith [hpos j hj]))⟩⟩
    --> ⊢ low j ≤ b (4 * radius) l j - a l (j + 1) ^ 2 / low (j + 1)
    rw [low.eq_1 j, if_pos hj, Numerics.b, rho_eq]; /-> ⊢ (2 * ↑j + 1) * (3 * ↑j * (↑j + 1) + 4 * radius - l) - Numerics.a (j + 1) ^ 2 / low (j + 1) ≤ … -/ rfl
  | case2 j hj =>
    --> hj : ¬j < head
    refine ⟨?_, .start (by positivity) hl (later hN (by omega)) ⟨(far j (by omega)).le, le_rfl⟩⟩
    --> ⊢ 0 < low (j + 1)
    linarith [far (j + 1) (by omega), (a_tail (later (k := j + 1) hN (by omega))).1]

/-- One level multiplies the defect `z₁ - den e z₀` by `den a² / e`. -/
lemma defect_run (h : Facts) (s : ℕ) {w : ℕ → ℝ} {δ : ℝ}
    (hw : ∀ᶠ M in atTop, |w 1 - den * e (4 * radius) l M (s + m) * w 0| ≤ δ) (j) (hj : j ≤ m) :
    ∀ᶠ M in atTop, |∑ c ∈ range 2, run s (j + 1) c * w c -
      den * e (4 * radius) l M (s + m - j) * ∑ c ∈ range 2, run s j c * w c| ≤
        (∏ i ∈ range j, den * a l (s + m - i) ^ 2 / low (s + m - i)) * δ := by
  induction j with
  --> hj : 0 ≤ m
  --> ⊢ ∀ᶠ (M : ℕ) in atTop, |∑ c ∈ range 2, run (↑s) (0 + 1) c * w c - den * e (4 * radius) l M (s + m - 0) * ∑ c ∈ range 2, run (↑s) 0 c * w c| ≤ (∏ i ∈ range 0, …) * δ
  | zero => simpa [sum_range_succ, run_start] using hw
  | succ j ih =>
    --> ih : j ≤ m → ∀ᶠ (M : ℕ) in atTop, |∑ c ∈ range 2, run (↑s) (j + 1) c * w c - den * e (4 * radius) l M (s + m - j) * ∑ c ∈ range 2, run (↑s) j c * w c| ≤ (∏ i ∈ range j, den * a l (s + m - i) ^ 2 / low (s + m - i)) * δ
    --> hj : j + 1 ≤ m
    --> ⊢ ∀ᶠ (M : ℕ) in atTop, |∑ c ∈ range 2, run (↑s) (j + 1 + 1) c * w c - den * e (4 * radius) l M (s + m - (j + 1)) * …| ≤ (∏ i ∈ range (j + 1), …) * δ
    have hi : s + m - j = s + m - (j + 1) + 1 := by omega
    generalize s + m - (j + 1) = i at hi
    --> i : ℕ;  hi : s + m - j = i + 1  ⊢ ∀ᶠ (M : ℕ) in atTop, |… - den * e (4 * radius) l M i * …| ≤ …
    filter_upwards [ih (by omega), (rough h (i + 1)).2.mem, eventually_ge_atTop i] with M h1 ⟨h2, _⟩ hM
    --> M : ℕ
    --> h1 : |∑ c ∈ range 2, run (↑s) (j + 1) c * w c - den * e (4 * radius) l M (s + m - j) * ∑ c ∈ range 2, run (↑s) j c * w c| ≤ (∏ i ∈ range j, den * a l (s + m - i) ^ 2 / low (s + m - i)) * δ
    --> h2 : low (i + 1) ≤ e (4 * radius) l M (i + 1)
    --> right✝ : e (4 * radius) l M (i + 1) ≤ b (4 * radius) l (i + 1);  hM : i ≤ M
    have h3 := (rough h i).1; have h4 := h3.trans_le h2; have := den_pos
    --> h3 : 0 < low (i + 1);  h4 : 0 < e (4 * radius) l M (i + 1);  this : 0 < den
    rw [prod_range_succ_comm, mul_assoc _ _ δ, hi]
    --> ⊢ … ≤ den * a l (i + 1) ^ 2 / low (i + 1) * ((∏ x ∈ range j, den * a l (s + m - x) ^ 2 / low (s + m - x)) * δ)
    have h5 : |den * a l (i + 1) ^ 2 / e (4 * radius) l M (i + 1)| ≤ den * a l (i + 1) ^ 2 / low (i + 1) := by
      rw [abs_of_nonneg (by positivity)]; /-> ⊢ den * a l (i + 1) ^ 2 / e (4 * radius) l M (i + 1) ≤ den * a l (i + 1) ^ 2 / low (i + 1) -/ gcongr
    refine le_of_eq_of_le ?_ (mul_le_mul h5 h1 (abs_nonneg _) (by positivity))
    --> ⊢ … = |den * a l (i + 1) ^ 2 / e (4 * radius) l M (i + 1)| * |∑ c ∈ range 2, run (↑s) (j + 1) c * w c - den * e (4 * radius) l M (s + m - j) * ∑ c ∈ range 2, run (↑s) j c * w c|
    rw [← abs_mul, e_eq hM, hi]
    --> ⊢ |… - den * (b (4 * radius) l i - a l (i + 1) ^ 2 / e (4 * radius) l M (i + 1)) * …| = |… * (… - den * e (4 * radius) l M (i + 1) * ∑ c ∈ range 2, run (↑s) j c * w c)|
    simp only [sum_range_succ, sum_range_zero, run_step s j _ i hj hi]
    --> ⊢ |0 + (den * b (4 * radius) l i * run (↑s) (j + 1) 0 - (den * a l (i + 1)) ^ 2 * run (↑s) j 0) * w 0 + (den * b (4 * radius) l i * run (↑s) (j + 1) 1 - (den * a l (i + 1)) ^ 2 * run (↑s) j 1) * w 1 - … * (0 + run (↑s) (j + 1) 0 * w 0 + run (↑s) (j + 1) 1 * w 1)| = |… * (0 + run (↑s) (j + 1) 0 * w 0 + run (↑s) (j + 1) 1 * w 1 - den * e (4 * radius) l M (i + 1) * (0 + run (↑s) j 0 * w 0 + run (↑s) j 1 * w 1))|
    congr 1; field_simp; /-> ⊢ (0 + den * (b (4 * radius) l i * run (↑s) (j + 1) 0 - den * a l (i + 1) ^ 2 * run (↑s) j 0) * w 0 + den * (b (4 * radius) l i * run (↑s) (j + 1) 1 - den * a l (i + 1) ^ 2 * run (↑s) j 1) * w 1) * e (4 * radius) l M (i + 1) - den * (b (4 * radius) l i * e (4 * radius) l M (i + 1) - a l (i + 1) ^ 2) * … = den * a l (i + 1) ^ 2 * … -/ ring

lemma defect (h : Facts) (k) (hk : k ≤ K) :
    ∀ᶠ M in atTop, |y k 1 - den * e (4 * radius) l M ((K - k) * m) * y k 0| ≤ error k := by
  induction k with
  | zero =>
    --> hk : 0 ≤ K  ⊢ ∀ᶠ (M : ℕ) in atTop, |y 0 1 - den * e (4 * radius) l M ((K - 0) * m) * y 0 0| ≤ error 0
    have (o i : ℕ) : Y 0 o i 2 = if i = 0 then (o : ℝ) else 0 := by rw [Y, if_pos rfl]
    rw [error]; /-> ⊢ ∀ᶠ (M : ℕ) in atTop, … ≤ if 0 = 0 then 1 else eps ^ 2 * beta ^ skip (0 - 1) * gain (0 - 1) * error (0 - 1) + 2 * beta * eps ^ length 0 * (1 + den * max |low ((K - 0) * m)| |Numerics.b ((K - 0) * m)|) -/ simp [y, this, h.2.2.2.2.2.2.1.1]
  | succ k ih =>
    --> ih : k ≤ K → ∀ᶠ (M : ℕ) in atTop, |y k 1 - den * e (4 * radius) l M ((K - k) * m) * y k 0| ≤ error k
    --> hk : k + 1 ≤ K
    --> ⊢ ∀ᶠ (M : ℕ) in atTop, |y (k + 1) 1 - den * e (4 * radius) l M ((K - (k + 1)) * m) * y (k + 1) 0| ≤ error (k + 1)
    have ih := ih (by omega)
    --> ih : ∀ᶠ (M : ℕ) in atTop, |y k 1 - den * e (4 * radius) l M ((K - k) * m) * y k 0| ≤ error k
    rw [show K - k = K - (k + 1) + 1 by omega, add_one_mul] at ih
    --> ih : ∀ᶠ (M : ℕ) in atTop, |y k 1 - den * e (4 * radius) l M ((K - (k + 1)) * m + m) * y k 0| ≤ error k
    have next (o ho) := limbs_next (o := o) h hk ho (limbs_Y h (by omega)) _ le_rfl
    --> next : ∀ o < 2, |eps ^ 2 * beta ^ skip k * ∑ c ∈ range 2, run (↑((K - (k + 1)) * m)) (m + o) c * y k c - value (fun x => Y (k + 1) o x 2) (length (k + 1))| ≤ 2 * beta * eps ^ length (k + 1)
    filter_upwards [defect_run h _ ih m le_rfl, (rough h ((K - (k + 1)) * m)).2.mem] with M h1 h2
    --> M : ℕ
    --> h1 : |∑ c ∈ range 2, run (↑((K - (k + 1)) * m)) (m + 1) c * y k c - den * e (4 * radius) l M ((K - (k + 1)) * m + m - m) * ∑ c ∈ range 2, run (↑((K - (k + 1)) * m)) m c * y k c| ≤ (∏ i ∈ range m, den * a l ((K - (k + 1)) * m + m - i) ^ 2 / low ((K - (k + 1)) * m + m - i)) * error k
    --> h2 : e (4 * radius) l M ((K - (k + 1)) * m) ∈ Set.Icc (low ((K - (k + 1)) * m)) (b (4 * radius) l ((K - (k + 1)) * m))
    have hb := beta_pos; have he := eps_pos; have hd := den_pos
    --> hb : 0 < beta;  he : 0 < eps;  hd : 0 < den
    have h3 := mul_le_mul_of_nonneg_left h1 (abs_nonneg (eps ^ 2 * beta ^ skip k))
    --> h3 : |eps ^ 2 * beta ^ skip k| * |∑ c ∈ range 2, run (↑((K - (k + 1)) * m)) (m + 1) c * y k c - den * e (4 * radius) l M ((K - (k + 1)) * m + m - m) * ∑ c ∈ range 2, run (↑((K - (k + 1)) * m)) m c * y k c| ≤ |eps ^ 2 * beta ^ skip k| * ((∏ i ∈ range m, den * a l ((K - (k + 1)) * m + m - i) ^ 2 / low ((K - (k + 1)) * m + m - i)) * error k)
    have h4 := mul_le_mul (mul_le_mul_of_nonneg_left (abs_le_max_abs_abs h2.1 h2.2) (abs_nonneg den))
      (next 0 two_pos) (abs_nonneg _) (by positivity)
    --> h4 : |den| * |e (4 * radius) l M ((K - (k + 1)) * m)| * |eps ^ 2 * beta ^ skip k * ∑ c ∈ range 2, run (↑((K - (k + 1)) * m)) (m + 0) c * y k c - value (fun x => Y (k + 1) 0 x 2) (length (k + 1))| ≤ |den| * max |low ((K - (k + 1)) * m)| |b (4 * radius) l ((K - (k + 1)) * m)| * (2 * beta * eps ^ length (k + 1))
    rw [← abs_mul, abs_of_pos (a := eps ^ 2 * _) (by positivity), Nat.add_sub_cancel] at h3
    --> h3 : |eps ^ 2 * beta ^ skip k * (… - den * e (4 * radius) l M ((K - (k + 1)) * m) * …)| ≤ eps ^ 2 * beta ^ skip k * …
    rw [← abs_mul, ← abs_mul, abs_of_pos hd, add_zero] at h4
    --> h4 : |den * … * (eps ^ 2 * beta ^ skip k * ∑ c ∈ range 2, run (↑((K - (k + 1)) * m)) m c * y k c - …)| ≤ den * … * (2 * beta * eps ^ length (k + 1))
    have h5 := next 1 one_lt_two
    --> h5 : |eps ^ 2 * beta ^ skip k * ∑ c ∈ range 2, run (↑((K - (k + 1)) * m)) (m + 1) c * y k c - value (fun x => Y (k + 1) 1 x 2) (length (k + 1))| ≤ 2 * beta * eps ^ length (k + 1)
    rw [error, if_neg k.add_one_ne_zero, Nat.add_sub_cancel, Numerics.b, rho_eq, ← b]
    --> ⊢ … ≤ eps ^ 2 * beta ^ skip k * gain k * error k + 2 * beta * eps ^ length (k + 1) * (1 + den * max |low ((K - (k + 1)) * m)| |b (4 * radius) l ((K - (k + 1)) * m)|)
    simp only [y, value, gain, show Numerics.a = a l from rfl, abs_le] at h3 h4 h5 ⊢
    --> h5 : -(2 * beta * eps ^ length (k + 1)) ≤ eps ^ 2 * beta ^ skip k * ∑ c ∈ range 2, … * ∑ i ∈ range (length k), Y k c i 2 * eps ^ i - ∑ x ∈ range (length (k + 1)), Y (k + 1) 1 x 2 * eps ^ x ∧ eps ^ 2 * beta ^ skip k * ∑ c ∈ range 2, run (↑((K - (k + 1)) * m)) (m + 1) c * ∑ i ∈ range (length k), Y k c i 2 * eps ^ i - ∑ x ∈ range (length (k + 1)), Y (k + 1) 1 x 2 * eps ^ x ≤ 2 * beta * eps ^ length (k + 1)
    --> ⊢ (long)
    exact ⟨by linear_combination h3.1 + h4.1 + h5.2, by linear_combination h3.2 + h4.2 + h5.1⟩

/-! ### The trial energy as a quotient of whole numbers -/

def pick {c} [Decidable c] {u v : ℝ} (p : {k : ℕ // u = k}) (q : {k : ℕ // v = k}) :
    {k : ℕ // ite c u v = k} := ⟨if c then p.1 else q.1, by split_ifs; /-> h✝ : c  ⊢ u = ↑↑p -/ exacts [p.2, q.2]⟩

def limb (i : ℕ) : {k : ℕ // X i = k} := by
  unfold X
  with_reducible repeat first
    | apply pick | exact ⟨0, Nat.cast_zero.symm⟩ | exact ⟨1, Nat.cast_one.symm⟩
    | exact ⟨_, Nat.cast_ofNat.symm⟩

def joined (B N : ℕ) : ℕ := N.rec 0 fun i r => r * 2 ^ B + (limb i).1

lemma joined_eq {B} (hB : 2 ^ B = beta) (N) : value X N = joined B N * beta * eps ^ N := by
  induction N with
  --> ⊢ value X 0 = ↑(joined B 0) * beta * eps ^ 0
  | zero => simp [value, joined]
  | succ N ih =>
    --> ih : value X N = ↑(joined B N) * beta * eps ^ N
    --> ⊢ value X (N + 1) = ↑(joined B (N + 1)) * beta * eps ^ (N + 1)
    rw [value_succ, ih, show joined B (N + 1) = joined B N * 2 ^ B + (limb N).1 from rfl]
    --> ⊢ ↑(joined B N) * beta * eps ^ N + X N * eps ^ N = ↑(joined B N * 2 ^ B + ↑(limb N)) * beta * eps ^ (N + 1)
    push_cast
    --> ⊢ ↑(joined B N) * beta * eps ^ N + X N * eps ^ N = (↑(joined B N) * 2 ^ B + ↑↑(limb N)) * beta * eps ^ (N + 1)
    rw [hB, ← (limb N).2]
    --> ⊢ ↑(joined B N) * beta * eps ^ N + X N * eps ^ N = (↑(joined B N) * beta + X N) * beta * eps ^ (N + 1)
    linear_combination -(joined B N * beta + X N) * eps ^ N * eps_beta

lemma l_eq {B G D : ℕ} (hB : 2 ^ B = beta) (hG : 2 ^ G = g) (hD : D = den) :
    l = joined B (n + 10) / (D * 2 ^ G * (2 ^ B) ^ (n + 8) : ℕ) := by
  have := den_pos; have := beta_pos; have := g_pos
  --> this✝¹ : 0 < den;  this✝ : 0 < beta;  this : 0 < g
  push_cast
  --> ⊢ l = ↑(joined B (n + 10)) / (↑D * 2 ^ G * (2 ^ B) ^ (n + 8))
  rw [hB, hG, hD, l, x, ← value, joined_eq hB, eps, one_div_pow]
  --> ⊢ ↑(joined B (n + 10)) * beta * (1 / beta ^ (n + 10)) / (g * (1 / beta)) / den = ↑(joined B (n + 10)) / (den * g * beta ^ (n + 8))
  field_simp; /-> ⊢ ↑(joined B (n + 10)) * beta ^ 2 * beta ^ (n + 8) = ↑(joined B (n + 10)) * beta ^ (n + 10) -/ ring

theorem long (h : Facts) (lo hi d : ℕ) (fits : Fits 20 1 (joined 8180 (n + 10))
      (1 * 2 ^ 16 * (2 ^ 8180) ^ (n + 8)) (10 ^ digits) lo hi d) :
    Claim (OfScientific.ofScientific lo true d) ∧ ¬Claim (OfScientific.ofScientific hi true d) := by
  obtain ⟨⟨-, hy⟩, hsmall, -⟩ := h.2.2.2.2.2.2
  --> hy : 0 < y K 0;  hsmall : (|y K 1| + error K) / (den * y K 0) < num / den * tol
  have hd := den_pos
  --> hd : 0 < den
  rw [rho_eq] at hsmall
  --> hsmall : (|y K 1| + error K) / (den * y K 0) < 4 * radius * tol
  refine decimals fits (by norm_num [radius]) (l := l) ?_ (ε := tol) rfl
    ⟨(defect h K le_rfl).mono fun M hM => abs_le.1 ?_, (rough h 0).2.pos⟩
    (lt_neg_add_iff_lt.2 hsmall) hsmall
  --> ⊢ l = ↑(joined 8180 (n + 10)) / ↑(1 * 2 ^ 16 * (2 ^ 8180) ^ (n + 8))
  · exact l_eq beta.eq_1.symm g.eq_1.symm (by norm_num [den])
  --> M : ℕ;  hM : |y K 1 - den * e (4 * radius) l M ((K - K) * m) * y K 0| ≤ error K
  --> ⊢ |e (4 * radius) l M 0| ≤ (|y K 1| + error K) / (den * y K 0)
  · rw [Nat.sub_self, zero_mul, abs_sub_comm] at hM
    --> hM : |den * e (4 * radius) l M 0 * y K 0 - y K 1| ≤ error K
    have := (abs_sub_abs_le_abs_sub _ _).trans hM
    --> this : |den * e (4 * radius) l M 0 * y K 0| - |y K 1| ≤ error K
    rw [abs_mul, abs_mul, abs_of_pos hd, abs_of_pos hy] at this
    --> this : den * |e (4 * radius) l M 0| * y K 0 - |y K 1| ≤ error K
    rw [le_div_iff₀ (by positivity)]; /-> ⊢ |e (4 * radius) l M 0| * (den * y K 0) ≤ |y K 1| + error K -/ linarith

end Spherium
end

theorem main : Facts → Claim (0.139470826238448911809619…(700000 characters)) ∧ ¬Claim (0.139470826238448911809619…(700000 characters)) :=
  fun h => Spherium.long h _ _ _ (by decide +kernel)
```
